# Confined CHHe₂⁵⁺: bounds proved in Lean

## Problem

I want rigorous lower and upper bounds on the ground-state energy of CHHe₂⁵⁺ in a planar arrangement under confinement, in hartree. A hard wall, on which the wave function vanishes, keeps the electrons inside an ellipsoid about the origin, with semi-axes of 1.3, 5.3 and 0.8 bohr along x, y and z. Otherwise the Hamiltonian is the nonrelativistic Coulomb one, with fixed point nuclei, and the energy includes their repulsion. The Lean file below gives their positions in bohr.

## Result

The exact value is between -38.3126 and -27.7402. The bounds differ by 28% of the size of the lower one.

## The claim in Lean 4

```lean
import Mathlib

open MeasureTheory

abbrev Space := EuclideanSpace ℝ (Fin 3)

/-- `N` quantum particles: their masses, their potential energy, and a condition on their wave function. -/
structure Particles (N : ℕ) where
  mass : Fin N → ℝ
  potential : (Fin N → Space) → ℝ
  Allowed : ((Fin N → Space) → ℝ) → Prop

def Particles.IsState {N : ℕ} (S : Particles N) (ψ : (Fin N → Space) → ℝ) : Prop :=
  ContDiff ℝ (⊤ : ℕ∞) ψ ∧ HasCompactSupport ψ ∧ S.Allowed ψ ∧ ∫ x, ψ x ^ 2 = 1

noncomputable def kinetic {N : ℕ} (mass : Fin N → ℝ) (ψ : (Fin N → Space) → ℝ)
    (x : Fin N → Space) : ℝ :=
  ∑ i, ∑ k, fderiv ℝ ψ x (Pi.single i (EuclideanSpace.single k 1)) ^ 2 / (2 * mass i)

noncomputable def Particles.energy {N : ℕ} (S : Particles N) (ψ : (Fin N → Space) → ℝ) : ℝ :=
  ∫ x, (kinetic S.mass ψ x + S.potential x * ψ x ^ 2)

noncomputable def Particles.groundEnergy {N : ℕ} (S : Particles N) : ℝ :=
  sInf (S.energy '' {ψ | S.IsState ψ})

/-- The Pauli principle for electrons, of which the first `up` have spin up and the rest spin down. -/
def Pauli {N : ℕ} (up : ℕ) (ψ : (Fin N → Space) → ℝ) : Prop :=
  ∀ i j : Fin N, i ≠ j → (i.val < up ↔ j.val < up) → ∀ x, ψ (x ∘ Equiv.swap i j) = -ψ x

/-- The Coulomb energy of electrons at `x`, among nuclei given as (charge, position). -/
noncomputable def coulomb {N : ℕ} (nuclei : List (ℝ × Space)) (x : Fin N → Space) : ℝ :=
  ∑ i, ((∑ j ∈ Finset.Iio i, 1 / ‖x i - x j‖) - (nuclei.map fun n => n.1 / ‖x i - n.2‖).sum)

/-- The Coulomb repulsion of the nuclei, with each pair counted once. -/
noncomputable def nuclearRepulsion : List (ℝ × Space) → ℝ
  | [] => 0
  | n :: rest => (rest.map fun m => n.1 * m.1 / ‖n.2 - m.2‖).sum + nuclearRepulsion rest

/-- `N` electrons, `up` of them with spin up, among fixed nuclei. -/
noncomputable def molecule (N up : ℕ) (nuclei : List (ℝ × Space)) : Particles N where
  mass _ := 1
  potential x := coulomb nuclei x + nuclearRepulsion nuclei
  Allowed := Pauli up

/-- The same particles, with a further condition on their wave function. -/
def Particles.restrict {N : ℕ} (S : Particles N) (P : ((Fin N → Space) → ℝ) → Prop) : Particles N :=
  { S with Allowed := fun ψ => S.Allowed ψ ∧ P ψ }

/-- The same particles, with `V` added to their potential energy. -/
def Particles.perturb {N : ℕ} (S : Particles N) (V : (Fin N → Space) → ℝ) : Particles N :=
  { S with potential := fun x => S.potential x + V x }

/-- The energy levels, by the min-max principle. They are counted from 0, with multiplicity. -/
noncomputable def Particles.level {N : ℕ} (S : Particles N) (k : ℕ) : ℝ :=
  sInf {E | ∃ ψ : Fin (k + 1) → (Fin N → Space) → ℝ, ∀ c : Fin (k + 1) → ℝ, ∑ a, c a ^ 2 = 1 →
    S.IsState (∑ a, c a • ψ a) ∧ S.energy (∑ a, c a • ψ a) ≤ E}

noncomputable def mean {N : ℕ} (f ψ : (Fin N → Space) → ℝ) : ℝ :=
  ∫ x, f x * ψ x ^ 2

/-- The value of `A` in the ground state, or its least value if there are several: the lower limit of
`A ψ` as the energy of `ψ` tends to the lowest. -/
noncomputable def Particles.groundValue {N : ℕ} (S : Particles N) (A : ((Fin N → Space) → ℝ) → ℝ) : ℝ :=
  sSup {a | ∃ ε > 0, ∀ ψ, S.IsState ψ → S.energy ψ ≤ S.groundEnergy + ε → a ≤ A ψ}

/-- The same particles, kept inside `region` by a hard wall. -/
def Particles.confine {N : ℕ} (S : Particles N) (region : Set Space) : Particles N :=
  S.restrict fun ψ => ∀ x, ψ x ≠ 0 → ∀ i, x i ∈ region

noncomputable def nuclei : List (ℝ × Space) :=
  [(6, !₂[-0.046, -0.4, 0]), (2, !₂[0.273, 1.465, 0]), (2, !₂[-0.012, -2.218, 0]),
   (1, !₂[-0.247, 3.906, 0])]

def region : Set Space :=
  {r | (r 0 / 1.3) ^ 2 + (r 1 / 5.3) ^ 2 + (r 2 / 0.8) ^ 2 < 1}

noncomputable def quantity : ℝ :=
  ((molecule 6 3 nuclei).confine region).groundEnergy

def Claim (bound : ℝ) : Prop :=
  bound ≤ quantity
```

## Numerical facts

These assertions were checked in ball arithmetic. The proof assumes them, as the proposition `Facts` about exact real numbers, with their definitions in the namespace `Numerics`. A body of `...` stands for an array in the certificate.

```python
def ax(a: Nat) -> Real:
    return 1.3 if a == 0 else 5.3 if a == 1 else 0.8
def nZ(a: Nat) -> Real:
    return real(6) if a == 0 else real(2) if a == 1 else real(2) if a == 2 else real(1)
def nX(a: Nat, k: Nat) -> Real:
    return (real(-0.046) if a == 0 else real(0.273) if a == 1 else real(-0.012) if a == 2 else real(-0.247)) if k == 0 else (real(-0.4) if a == 0 else real(1.465) if a == 1 else real(-2.218) if a == 2 else real(3.906)) if k == 1 else real(0)
enuc = sum(sum(nZ(a)*nZ(b)/sqrt(sum((nX(a,k)-nX(b,k))**2 for k in range(3))) for b in range(a)) for a in range(4))
def near(l: Real, h: Real) -> Real:
    return max(0,max(l,-h))**2

def ln(a: Nat) -> Nat: ...
def lt(a: Nat, i: Nat) -> Real: ...
def eps(a: Nat) -> Real: ...
def lev() -> Real: ...
def r1() -> Nat: ...
def r2() -> Nat: ...
def nc() -> Nat: ...
def par(a: Nat, i: Nat) -> Nat: ...
def lab0(i: Nat, j: Nat, k: Nat) -> Nat: ...
def blo(c: Nat, a: Nat) -> Real: ...
def bhi(c: Nat, a: Nat) -> Real: ...
def ft(c: Nat, a: Nat) -> Real: ...
def fv(c: Nat) -> Real: ...
def Z1(p: Nat, k: Nat) -> Real: ...
def Z2(p: Nat, k: Nat) -> Real: ...
def H1d(j: Nat, i: Nat, p: Nat) -> Real: ...
def H2(j: Nat, p: Nat, q: Nat) -> Real: ...
def orb(a: Nat, p: Nat) -> Real: ...
def H1(j: Nat, i: Nat, p: Nat, q: Nat) -> Real:
    return H1d(j,i,p*(p+1)//2+q if q<p else q*(q+1)//2+p)
def lab(i: Nat, j: Nat, k: Nat) -> Nat:
    return lab0(par(0,i),par(1,j),par(2,k))
@table(3,500)
def lh(a: Nat, i: Nat) -> Real:
    return lt(a,i+1)-lt(a,i)
@table(3,500)
def wl(a: Nat, i: Nat) -> Real:
    return near(lt(a,i),lt(a,i+1))/ax(a)**2
@table(4,3,500)
def dn(n: Nat, a: Nat, i: Nat) -> Real:
    return near(lt(a,i)-nX(n,a),lt(a,i+1)-nX(n,a))
@table(4,3,500)
def dm(n: Nat, a: Nat, i: Nat) -> Real:
    return (lt(a,i)+lt(a,i+1))/2-nX(n,a)
@table(nc())
def UU(c: Nat) -> Real:
    return 5*fv(c)-sum(ft(c,a)**2 for a in range(16))/2
def far(c: Nat, d: Nat, a: Nat) -> Real:
    return max(bhi(c,a)-blo(d,a),bhi(d,a)-blo(c,a))**2
def rlo(n: Nat, i: Nat, j: Nat, k: Nat) -> Real:
    return sqrt(dn(n,0,i)+dn(n,1,j)+dn(n,2,k))
def rmid(n: Nat, i: Nat, j: Nat, k: Nat) -> Real:
    return sqrt(dm(n,0,i)**2+dm(n,1,j)**2+dm(n,2,k)**2)
def v0(n: Nat, i: Nat, j: Nat, k: Nat) -> Real:
    return 1/rmid(n,i,j,k) if 0.000001<rmid(n,i,j,k) else 20000
def v1(n: Nat, i: Nat, j: Nat, k: Nat) -> Real:
    return 1/rmid(n,i,j,k)**3 if 0.000001<rmid(n,i,j,k) else 0
def v2(n: Nat, i: Nat, j: Nat, k: Nat) -> Real:
    return 1/(rlo(n,i,j,k)*rmid(n,i,j,k)**2) if 0.000001<rmid(n,i,j,k) else 0
def cc(i: Nat, j: Nat, k: Nat) -> Real:
    return UU(lab(i,j,k))-lev()-sum(nZ(n)*v0(n,i,j,k) for n in range(4))
def cg(a: Nat, l: Nat, i: Nat, j: Nat, k: Nat) -> Real:
    return sum(nZ(n)*v1(n,i,j,k)*dm(n,a,l) for n in range(4))
def cq(i: Nat, j: Nat, k: Nat) -> Real:
    return sum(nZ(n)*v2(n,i,j,k) for n in range(4))
@table(3,500)
def la(a: Nat, i: Nat) -> Real:
    return (pi/lh(a,i))**2
def cd(i: Nat, j: Nat, k: Nat) -> Real:
    return eps(0)*min(la(0,i),min(la(1,j),la(2,k)))+cc(i,j,k)-(abs(cg(0,i,i,j,k))*lh(0,i)+abs(cg(1,j,i,j,k))*lh(1,j)+abs(cg(2,k,i,j,k))*lh(2,k))/2-5/4*cq(i,j,k)*(lh(0,i)**2+lh(1,j)**2+lh(2,k)**2)
def cw(i: Nat, j: Nat, k: Nat) -> Real:
    return cc(i,j,k)-5/48*cq(i,j,k)*(lh(0,i)**2+lh(1,j)**2+lh(2,k)**2)-((cg(0,i,i,j,k)*lh(0,i))**2+(cg(1,j,i,j,k)*lh(1,j))**2+(cg(2,k,i,j,k)*lh(2,k))**2)/12/cd(i,j,k) if wl(0,i)+wl(1,j)+wl(2,k)<1 else 300000
def df(e: Nat, i: Nat) -> Real:
    return (real(1) if i==e+1 else 0)-(real(1) if i==e else 0)
@table(3,500,500)
def KK(a: Nat, i: Nat, j: Nat) -> Real:
    return sum((0.49945-eps(0))*(2/(lh(a,e)+lh(a,e+1)))*df(e,i)*df(e,j) for e in range(ln(a)-1))
@table(ln(1),ln(0),r1(),ln(2))
def HZ1(j: Nat, i: Nat, p: Nat, k: Nat) -> Real:
    return sum(H1(j,i,p,q)*Z1(q,k) for q in range(r1()))
@table(ln(1),r2(),ln(0)*r1())
def HZ2(j: Nat, p: Nat, k: Nat) -> Real:
    return sum(H2(j,p,q)*Z2(q,k) for q in range(r2()))
@table(3,ln(1),ln(0)*r1())
def orb1(a: Nat, j: Nat, l: Nat) -> Real:
    return sum(orb(a,j*r2()+q)*Z2(q,l) for q in range(r2()))
def orb2(a: Nat, i: Nat, j: Nat, k: Nat) -> Real:
    return sum(orb1(a,j,i*r1()+p)*Z1(p,k) for p in range(r1()))
assert all(lt(a,0)<=-ax(a) and ax(a)<=lt(a,ln(a)) and all(lt(a,i)<lt(a,i+1) for i in range(ln(a)+1)) for a in range(3))
assert 0<eps(0) and eps(0)<0.4
assert all(1<=wl(0,i)+wl(1,j)+wl(2,k) or (0<cd(i,j,k) and all(rmid(n,i,j,k)<=0.000001 or 0<rlo(n,i,j,k) for n in range(4))) for i in range(ln(0)) for j in range(ln(1)) for k in range(ln(2)))
assert all(1<=wl(0,i)+wl(1,j)+wl(2,k) or (lab(i,j,k)<nc() and all(blo(lab(i,j,k),a)<=lt(a,i if a==0 else j if a==1 else k) and lt(a,(i if a==0 else j if a==1 else k)+1)<=bhi(lab(i,j,k),a) for a in range(3))) for i in range(ln(0)) for j in range(ln(1)) for k in range(ln(2)))
assert all(sum(ft(c,a)*ft(d,a) for a in range(16))+fv(c)+fv(d)<=1/sqrt(far(c,d,0)+far(c,d,1)+far(c,d,2)) for c in range(nc()) for d in range(c+1))
assert psd(ln(2),lambda k,l: (lh(2,k) if k==l else 0)-sum(Z1(p,k)*Z1(p,l) for p in range(r1())))
assert psd(ln(0)*r1(),lambda k,l: (lh(0,k//r1()) if k==l else 0)-sum(Z2(p,k)*Z2(p,l) for p in range(r2())))
assert all(psd(ln(2),lambda k,l: (lh(2,k)*cw(i,j,k) if k==l else 0)+KK(2,k,l)-sum(Z1(p,k)*HZ1(j,i,p,l) for p in range(r1()))) for j in range(ln(1)) for i in range(ln(0)))
assert all(psd(ln(0)*r1(),lambda k,l: (lh(0,k//r1())*H1(j,k//r1(),k%r1(),l%r1()) if k//r1()==l//r1() else 0)+(KK(0,k//r1(),l//r1()) if k%r1()==l%r1() else 0)-sum(Z2(p,k)*HZ2(j,p,l) for p in range(r2()))) for j in range(ln(1)))
assert psd(ln(1)*r2(),lambda k,l: (lh(1,k//r2())*H2(k//r2(),k%r2(),l%r2()) if k//r2()==l//r2() else 0)+(KK(1,k//r2(),l//r2()) if k%r2()==l%r2() else 0)+sum(orb(a,k)*orb(a,l) for a in range(3)))
lows = 3*lev()-sum(sum(orb2(a,i,j,k)**2/(lh(0,i)*lh(1,j)*lh(2,k)) for i in range(ln(0)) for j in range(ln(1)) for k in range(ln(2))) for a in range(3))

def un(a: Nat) -> Nat: ...
def ut(a: Nat, i: Nat) -> Real: ...
def ud(a: Nat, i: Nat, j: Nat, k: Nat) -> Real: ...
def gc(g: Nat) -> Real: ...
def ga(g: Nat) -> Real: ...
def usup(a: Nat) -> Real: ...
@table(3,300)
def uw(a: Nat, i: Nat) -> Real:
    return max(-(ut(a,0)-1 if i==0 else ut(a,i-1)),ut(a,i+1))**2/ax(a)**2
@table(3,un(0)+1,un(1)+1,un(2)+1)
def C0(a: Nat, i: Nat, j: Nat, k: Nat) -> Real:
    return ud(a,i,j,k if 2*k<un(2) else un(2)-k) if uw(0,i)+uw(1,j)+uw(2,k)<1 else 0
def sl(a: Nat, i: Nat, p: Nat) -> Real:
    return (-1 if p==0 else real(1))/(ut(a,i+1)-ut(a,i))
@table(4,3,300,2,2)
def MM(w: Nat, a: Nat, i: Nat, p: Nat, q: Nat) -> Real:
    h = ut(a,i+1)-ut(a,i)
    return h/4+sl(a,i,p)*sl(a,i,q)*h**3/12 if w==0 else (sl(a,i,p)+sl(a,i,q))*h**3/24 if w==1 else h**3/48+sl(a,i,p)*sl(a,i,q)*h**5/80 if w==2 else sl(a,i,p)*sl(a,i,q)*h
@table(3,3)
def SS(a: Nat, b: Nat) -> Real:
    return sum(C0(a,i+p//4,j+p//2%2,k+p%2)*C0(b,i+q//4,j+q//2%2,k+q%2)*(MM(0,0,i,p//4,q//4)*MM(0,1,j,p//2%2,q//2%2)*MM(0,2,k,p%2,q%2)) for i in range(un(0)) for j in range(un(1)) for k in range(un(2)) for p in range(8) for q in range(8))
def II(i: Nat, j: Nat) -> Real:
    return 1 if i==j else 0
def GW(i: Nat, j: Nat) -> Real:
    return sum(II(j,p)*sum(SS(p,q)*II(i,q) for q in range(3)) for p in range(3))-sum(GW(k,j)*GW(k,i)/GW(k,k) for k in range(i))
@table(3,3)
def GU(i: Nat, p: Nat) -> Real:
    return (II(i,p)-sum(GW(k,i)/sqrt(GW(k,k))*GU(k,p) for k in range(i)))/sqrt(GW(i,i))
@table(3,un(0)+1,un(1)+1,un(2)+1)
def C1(a: Nat, i: Nat, j: Nat, k: Nat) -> Real:
    return sum(GU(a,p)*C0(p,i,j,k) for p in range(3))
def QQ(a: Nat, u: Nat, v: Nat, w: Nat, i: Nat, j: Nat, k: Nat) -> Real:
    return sum(C1(a,i+p//4,j+p//2%2,k+p%2)*C1(a,i+q//4,j+q//2%2,k+q%2)*(MM(u,0,i,p//4,q//4)*MM(v,1,j,p//2%2,q//2%2)*MM(w,2,k,p%2,q%2)) for p in range(8) for q in range(8))
@table(3,un(0),un(1),un(2))
def ms(a: Nat, i: Nat, j: Nat, k: Nat) -> Real:
    return QQ(a,0,0,0,i,j,k)
@table(4,3,300)
def um(n: Nat, a: Nat, i: Nat) -> Real:
    return (ut(a,i)+ut(a,i+1))/2-nX(n,a)
@table(4,un(0),un(1),un(2))
def tg(n: Nat, i: Nat, j: Nat, k: Nat) -> Real:
    return sqrt(1/(um(n,0,i)**2+um(n,1,j)**2+um(n,2,k)**2+((ut(0,i+1)-ut(0,i))**2+(ut(1,j+1)-ut(1,j))**2+(ut(2,k+1)-ut(2,k))**2)/12))
def a0(i: Nat, j: Nat, k: Nat) -> Real:
    return sum(nZ(n)*(tg(n,i,j,k)**3*(um(n,0,i)**2+um(n,1,j)**2+um(n,2,k)**2)-3*tg(n,i,j,k))/2 for n in range(4))
def a1(a: Nat, l: Nat, i: Nat, j: Nat, k: Nat) -> Real:
    return sum(nZ(n)*tg(n,i,j,k)**3*um(n,a,l) for n in range(4))
def a2(i: Nat, j: Nat, k: Nat) -> Real:
    return sum(nZ(n)*tg(n,i,j,k)**3/2 for n in range(4))
def e1(a: Nat) -> Real:
    return sum((QQ(a,3,0,0,i,j,k)+QQ(a,0,3,0,i,j,k)+QQ(a,0,0,3,i,j,k))/2+a0(i,j,k)*ms(a,i,j,k)+a1(0,i,i,j,k)*QQ(a,1,0,0,i,j,k)+a1(1,j,i,j,k)*QQ(a,0,1,0,i,j,k)+a1(2,k,i,j,k)*QQ(a,0,0,1,i,j,k)+a2(i,j,k)*(QQ(a,2,0,0,i,j,k)+QQ(a,0,2,0,i,j,k)+QQ(a,0,0,2,i,j,k)) for i in range(un(0)) for j in range(un(1)) for k in range(un(2)))
@table(12,3,300,300)
def gk(g: Nat, a: Nat, i: Nat, j: Nat) -> Real:
    return exp(-ga(g)*max(0,max(ut(a,i)-ut(a,j+1),-(ut(a,i+1)-ut(a,j))))**2)
def JJ(a: Nat, g: Nat) -> Real:
    @table(un(0),un(1),un(2))
    def s1(i: Nat, j: Nat, k: Nat) -> Real:
        return sum(gk(g,2,k,l)*ms(a,i,j,l) for l in range(un(2)))
    @table(un(0),un(2),un(1))
    def s2(i: Nat, k: Nat, j: Nat) -> Real:
        return sum(gk(g,1,j,l)*s1(i,l,k) for l in range(un(1)))
    return sum(sum(gk(g,0,i,l)*s2(l,k,j) for l in range(un(0)))*(ms(a,i,j,k)+4*sum(ms(b,i,j,k) for b in range(a))) for j in range(un(1)) for k in range(un(2)) for i in range(un(0)))
assert all(ut(a,0)<=-ax(a) and ax(a)<=ut(a,un(a)) and all(ut(a,i)<ut(a,i+1) for i in range(un(a)+1)) for a in range(3))
assert all(0<GW(i,i) for i in range(3))
assert all(0<=gc(g) and 0<=ga(g) for g in range(12))
assert all(n<700 or 100000/real(n)<=sum(gc(g)*exp(-ga(g)*((real(n)+1)/100000)**2) for g in range(12)) for n in range(1060001))
assert all(abs(C1(a,i,j,k))<=usup(a) for a in range(3) for i in range(un(0)+1) for j in range(un(1)+1) for k in range(un(2)+1))
ups = sum(2*e1(a)+sum(gc(g)*JJ(a,g) for g in range(12))+(4*real(a)+1)*(usup(a)**2*(2*pi*0.007**2)) for a in range(3))

assert -38.3126<=2*lows+enuc
assert ups+enuc<-27.7402
```

The certificate's arrays, by value or by size: ln = [126, 219, 121]; lt: 3 × 503; eps = [0.009167723139718597]; lev = -4.625031937499447; r1 = 8; r2 = 18; nc = 20156; par: 3 × 500; lab0: 18 × 85 × 14; blo: 20156 × 3; bhi: 20156 × 3; ft: 20156 × 16; fv: 20156; Z1: 8 × 121; Z2: 18 × 1008; H1d: 219 × 126 × 36; H2: 219 × 18 × 18; orb: 3 × 3942; un = [78, 126, 64]; ut: 3 × 303; ud: 3 × 79 × 127 × 33; gc: 12; ga: 12; usup = [6.852282415744312, 1.732593772563238, 1.7697132443812338].

## Proof

Comments that start with `-->` or `/->` are Lean's own output: what is new in the first goal and its hypotheses before the next tactic, apart from very long entries. In them, … is a subterm that hasn't changed since that goal or hypothesis was last shown.

```lean
-- Left out here: 1119 repetitive declarations (Config, unit, unitOf, …, admits_confined).
section
noncomputable section
namespace W
open QM Finset Numerics
abbrev T := ℕ → ℕ → ℝ
def Grid (t:T) (n:ℕ→ℕ) := ∀ a<3, t a 0 ≤ -ax a ∧ ax a ≤ t a (n a) ∧ ∀ i<n a+1, t a i<t a (i+1)
def cell (t:T) (i j k:ℕ) := cuboid ![t 0 i,t 1 j,t 2 k] ![t 0 (i+1),t 1 (j+1),t 2 (k+1)]
variable {t:T} {n:ℕ→ℕ} {i j k:ℕ} {x:Space} {f:Space→ℝ}
lemma all3 {P:Fin 3→Prop} : (∀ a,P a) ↔ P 0 ∧ P 1 ∧ P 2 := by simp [Fin.forall_fin_succ]
lemma mem_cell : x∈cell t i j k ↔ (t 0 i≤x 0 ∧ x 0<t 0 (i+1)) ∧ (t 1 j≤x 1 ∧ x 1<t 1 (j+1)) ∧ (t 2 k≤x 2 ∧ x 2<t 2 (k+1)) := all3
lemma mcell : MeasurableSet (cell t i j k) := measurableSet_cuboid
lemma sle {n:ℕ} {f g:ℕ→ℝ} (h:∀ i<n,f i≤g i) : ∑ i∈range n,f i ≤ ∑ i∈range n,g i := sum_le_sum fun i hi=>h i (mem_range.1 hi)
lemma seq {n:ℕ} {f g:ℕ→ℝ} (h:∀ i<n,f i=g i) : ∑ i∈range n,f i = ∑ i∈range n,g i := sum_congr rfl fun i hi=>h i (mem_range.1 hi)
def S3 (n:ℕ→ℕ) (c:ℕ→T) := ∑ i∈range (n 0),∑ j∈range (n 1),∑ k∈range (n 2),c i j k
lemma S3le {c d:ℕ→T} (h:∀ i<n 0,∀ j<n 1,∀ k<n 2,c i j k≤d i j k) : S3 n c≤S3 n d := sle fun i hi=>sle fun j hj=>sle (h i hi j hj)
lemma S3eq {c d:ℕ→T} (h:∀ i<n 0,∀ j<n 1,∀ k<n 2,c i j k=d i j k) : S3 n c=S3 n d := seq fun i hi=>seq fun j hj=>seq (h i hi j hj)
lemma reg : x∈region ↔ x 0^2/ax 0^2+x 1^2/ax 1^2+x 2^2/ax 2^2<1 := by simp [region,ax,div_pow]
lemma nsq (x y:Space) : ‖x-y‖^2=(x 0-y 0)^2+(x 1-y 1)^2+(x 2-y 2)^2 := by
  simp [EuclideanSpace.norm_sq_eq,Fin.sum_univ_three]
lemma Grid.inc (g:Grid t n) {a} (h:i<n a) (ha:a<3:=by omega) : t a i<t a (i+1) := (g a ha).2.2 i (by omega)
lemma Grid.mono (g:Grid t n) (a i j) (h:i≤j) (hj:j≤n a+1) (ha:a<3) : t a i≤t a j := by
  induction j,h using Nat.le_induction with
  --> hj : i ≤ n a + 1  ⊢ t a i ≤ t a i
  | base => rfl
  --> ih : j ≤ n a + 1 → t a i ≤ t a j;  hj : j + 1 ≤ n a + 1  ⊢ t a i ≤ t a (j + 1)
  | succ j h ih => exact (ih (by omega)).trans ((g a ha).2.2 j hj).le
lemma Grid.big (g:Grid t n) (h:x∈region) (a:Fin 3) : t a 0≤x a ∧ x a<t a (n a) := by
  have : ∀ a:Fin 3, -ax a≤x a ∧ x a<ax a := by
    rw [reg] at h; rw [all3]; norm_num [ax] at h ⊢
    --> h : x.ofLp 0 ^ 2 / (169 / 100) + x.ofLp 1 ^ 2 / (2809 / 100) + x.ofLp 2 ^ 2 / (16 / 25) < 1
    --> ⊢ (-(13 / 10) ≤ x.ofLp 0 ∧ x.ofLp 0 < 13 / 10) ∧ (-(53 / 10) ≤ x.ofLp 1 ∧ x.ofLp 1 < 53 / 10) ∧ -(4 / 5) ≤ x.ofLp 2 ∧ x.ofLp 2 < 4 / 5
    refine ⟨⟨?_,?_⟩,⟨?_,?_⟩,?_,?_⟩ <;> nlinarith [sq_nonneg (x 0),sq_nonneg (x 1),sq_nonneg (x 2)]
  exact ⟨(g a a.2).1.trans (this a).1,(this a).2.trans_le (g a a.2).2.1⟩
lemma Grid.ex (g:Grid t n) (h:x∈region) : ∃ i<n 0,∃ j<n 1,∃ k<n 2,x∈cell t i j k := by
  have (a:Fin 3) (m) (H:x a<t a m) : ∃ i< m,t a i≤x a ∧ x a<t a (i+1) := by
    induction m with
    --> H : x.ofLp a < t (↑a) 0  ⊢ ∃ i < 0, t (↑a) i ≤ x.ofLp a ∧ x.ofLp a < t (↑a) (i + 1)
    | zero => linarith [(g.big h a).1]
    | succ m ih =>
      --> ih : x.ofLp a < t (↑a) m → ∃ i < m, t (↑a) i ≤ x.ofLp a ∧ x.ofLp a < t (↑a) (i + 1)
      --> H : x.ofLp a < t (↑a) (m + 1)  ⊢ ∃ i < m + 1, t (↑a) i ≤ x.ofLp a ∧ x.ofLp a < t (↑a) (i + 1)
      rcases lt_or_ge (x a) (t a m) with c|c
      --> c : x.ofLp a < t (↑a) m
      · obtain ⟨i,p,q⟩:=ih c; /-> i : ℕ;  p : i < m;  q : t (↑a) i ≤ x.ofLp a ∧ x.ofLp a < t (↑a) (i + 1) -/ exact ⟨i,by omega,q⟩
      --> c : t (↑a) m ≤ x.ofLp a
      · exact ⟨m,by omega,c,H⟩
  choose i p q using fun a=>this a _ (g.big h a).2
  --> i : Fin 3 → ℕ;  p : ∀ (a : Fin 3), i a < n ↑a
  --> q : ∀ (a : Fin 3), t (↑a) (i a) ≤ x.ofLp a ∧ x.ofLp a < t (↑a) (i a + 1)
  exact ⟨_,p 0,_,p 1,_,p 2,mem_cell.2 ⟨q 0,q 1,q 2⟩⟩
lemma Grid.int (g:Grid t n) (hf:Integrable f) (h:∀ x∉region,f x=0) : ∫ x,f x=∫ x in cuboid (fun k=>t k 0) (fun k=>t k (n k)),f x :=
  (setIntegral_eq_integral_of_forall_compl_eq_zero fun x hx=>h x fun r=>hx (g.big r)).symm
lemma Grid.cut (g:Grid t n) (hf:Integrable f) : ∫ x in cuboid (fun k=>t k 0) (fun k=>t k (n k)),f x=S3 n fun i j k=>∫ x in cell t i j k,f x := by
  rw [integral_cuboid_grid (fun k=>t k) (fun k=>n k) (fun k i h=>(g.inc h).le) hf]
  --> ⊢ ∑ m ∈ Fintype.piFinset fun k => range (n ↑k), ∫ (x : Space) in cuboid (fun k => t (↑k) (m k)) fun k => t (↑k) (m k + 1), f x = …
  simp only [S3,←sum_product']
  --> ⊢ … = ∑ x ∈ range (n 0) ×ˢ range (n 1) ×ˢ range (n 2), ∫ (x : Space) in cell t x.1 x.2.1 x.2.2, f x
  refine sum_nbij' (fun m=>(m 0,m 1,m 2)) (fun p=>![p.1,p.2.1,p.2.2]) ?_ ?_ ?_ ?_ ?_
  --> ⊢ ∀ a ∈ Fintype.piFinset fun k => range (n ↑k), (a 0, a 1, a 2) ∈ range (n 0) ×ˢ range (n 1) ×ˢ range (n 2)
  · simp [all3]
  --> ⊢ ∀ a ∈ range (n 0) ×ˢ range (n 1) ×ˢ range (n 2), ![a.1, a.2.1, a.2.2] ∈ Fintype.piFinset fun k => range (n ↑k)
  · simp [all3]
  --> ⊢ ∀ a ∈ …, ![(a 0, a 1, a 2).1, (a 0, a 1, a 2).2.1, (a 0, a 1, a 2).2.2] = a
  · intro m _; ext a; /-> m : Fin 3 → ℕ;  a✝ : m ∈ Fintype.piFinset fun k => range (n ↑k);  a : Fin (Nat.succ 2)  ⊢ ![(m 0, m 1, m 2).1, (m 0, m 1, m 2).2.1, (m 0, m 1, m 2).2.2] a = m a -/ fin_cases a <;> rfl
  --> ⊢ ∀ a ∈ …, (![a.1, a.2.1, a.2.2] 0, ![a.1, a.2.1, a.2.2] 1, ![a.1, a.2.1, a.2.2] 2) = a
  · simp
  --> ⊢ ∀ a ∈ …, ∫ (x : Space) in cuboid (fun k => t (↑k) (a k)) fun k => t (↑k) (a k + 1), f x = ∫ (x : Space) in cell t (a 0, a 1, a 2).1 (a 0, a 1, a 2).2.1 (a 0, a 1, a 2).2.2, f x
  · intro m _; unfold cell; /-> m : Fin 3 → ℕ;  a✝ : m ∈ Fintype.piFinset fun k => range (n ↑k)  ⊢ ∫ (x : Space) in cuboid (fun k => t (↑k) (m k)) fun k => t (↑k) (m k + 1), f x = ∫ (x : Space) in cuboid ![t 0 (m 0, m 1, m 2).1, t 1 (m 0, m 1, m 2).2.1, t 2 (m 0, m 1, m 2).2.2] ![t 0 ((m 0, m 1, m 2).1 + 1), t 1 ((m 0, m 1, m 2).2.1 + 1), t 2 ((m 0, m 1, m 2).2.2 + 1)], f x -/ congr 3 <;> ext a <;> fin_cases a <;> rfl
lemma Grid.split (g:Grid t n) (hf:Integrable f) (h:∀ x∉region,f x=0) : ∫ x,f x=S3 n fun i j k=>∫ x in cell t i j k,f x := (g.int hf h).trans (g.cut hf)
def step (t:T) (n:ℕ→ℕ) (c:ℕ→T) (x:Space) := S3 n fun i j k=>(cell t i j k).indicator (fun _=>c i j k) x
@[fun_prop] lemma slow_step (c) : Slow (step t n c) := by
  obtain ⟨F,h,e⟩ : ∃ F:ℕ→ℕ→ℕ→Space→ℝ,(∀ i j k,Slow (F i j k)) ∧ step t n c=fun x=>S3 n fun i j k=>F i j k x :=
    ⟨fun i j k=>(cell t i j k).indicator (fun _=>c i j k),fun i j k=>Slow.indicator (by fun_prop) mcell,rfl⟩
  rw [e]; unfold S3; /-> ⊢ Slow fun x => ∑ i ∈ range (n 0), ∑ j ∈ range (n 1), ∑ k ∈ range (n 2), (fun i j k => F i j k x) i j k -/ fun_prop
lemma Grid.val (g:Grid t n) (hi:i<n 0) (hj:j<n 1) (hk:k<n 2) (h:x∈cell t i j k) (c) : step t n c x=c i j k := by
  have u {a i j} {y:ℝ} (hi:i<n a) (hj:j<n a) (p:t a i≤y ∧ y<t a (i+1)) (q:t a j≤y ∧ y<t a (j+1)) (ha:a<3) : i=j := by
    rcases lt_trichotomy i j with c|c|c
    --> c : i < j
    · linarith [g.mono a (i+1) j c (by omega) ha]
    --> c : i = j
    · exact c
    --> c : j < i
    · linarith [g.mono a (j+1) i c (by omega) ha]
  have : step t n c x=S3 n fun a b d=>if d=k then if b=j then if a=i then c i j k else 0 else 0 else 0 := by
    refine S3eq fun a ha b hb d hd=>?_
    --> a : ℕ;  ha : a < n 0;  b : ℕ;  hb : b < n 1;  d : ℕ;  hd : d < n 2
    --> ⊢ (cell t a b d).indicator (fun x => c a b d) x = …
    by_cases H:x∈cell t a b d
    --> H : x ∈ cell t a b d
    · have p:=mem_cell.1 H; have q:=mem_cell.1 h
      --> p : (t 0 a ≤ x.ofLp 0 ∧ x.ofLp 0 < t 0 (a + 1)) ∧ (t 1 b ≤ x.ofLp 1 ∧ x.ofLp 1 < t 1 (b + 1)) ∧ t 2 d ≤ x.ofLp 2 ∧ x.ofLp 2 < t 2 (d + 1)
      --> q : (t 0 i ≤ x.ofLp 0 ∧ x.ofLp 0 < t 0 (i + 1)) ∧ (t 1 j ≤ x.ofLp 1 ∧ x.ofLp 1 < t 1 (j + 1)) ∧ t 2 k ≤ x.ofLp 2 ∧ x.ofLp 2 < t 2 (k + 1)
      simp [u ha hi p.1 q.1 (by omega),u hb hj p.2.1 q.2.1 (by omega),u hd hk p.2.2 q.2.2 (by omega),h]
    --> H : x ∉ cell t a b d
    · clear u; split_ifs <;> simp_all
  simp [this,S3,hi,hj,hk]
lemma Grid.istep (g:Grid t n) (hf:Rapid f) (h:∀ x∉region,f x=0) (c) : ∫ x,step t n c x*f x=S3 n fun i j k=>c i j k*∫ x in cell t i j k,f x := by
  rw [g.split (by fun_prop) (by simp +contextual [h])]
  --> ⊢ (S3 n fun i j k => ∫ (x : Space) in cell t i j k, step t n c x * f x) = …
  refine S3eq fun i hi j hj k hk=>?_
  --> i : ℕ;  hi : i < n 0;  j : ℕ;  hj : j < n 1;  k : ℕ;  hk : k < n 2
  --> ⊢ ∫ (x : Space) in cell t i j k, step t n c x * f x = c i j k * ∫ (x : Space) in cell t i j k, f x
  rw [←integral_const_mul]; /-> ⊢ ∫ (x : Space) in cell t i j k, step t n c x * f x = ∫ (a : Space) in cell t i j k, c i j k * f a -/ exact setIntegral_congr_fun mcell fun x hx=>by simp [g.val hi hj hk hx]
lemma icub {a b} (h:Continuous f) : Integrable f (volume.restrict (cuboid a b)) := by
  have : IsCompact ((WithLp.toLp 2) '' Set.Icc a b : Set Space) := isCompact_Icc.image (by fun_prop)
  exact (h.continuousOn.integrableOn_compact this).mono_set fun x hx=>⟨x.ofLp,⟨fun k=>(hx k).1,fun k=>(hx k).2.le⟩,rfl⟩
macro "ic" : tactic => `(tactic| exact icub (by fun_prop))
lemma iprod (f g h:ℝ→ℝ) : ∫ x in cell t i j k,f (x 0)*g (x 1)*h (x 2)=(∫ s in Set.Ico (t 0 i) (t 0 (i+1)),f s)*(∫ s in Set.Ico (t 1 j) (t 1 (j+1)),g s)*(∫ s in Set.Ico (t 2 k) (t 2 (k+1)),h s) := by
  have := @integral_cuboid_prod ![t 0 i,t 1 j,t 2 k] ![t 0 (i+1),t 1 (j+1),t 2 (k+1)] ![f,g,h]
  --> this : ∫ (x : Space) in cuboid ![t 0 i, t 1 j, t 2 k] ![t 0 (i + 1), t 1 (j + 1), t 2 (k + 1)], ∏ k, ![f, g, h] k (x.ofLp k) = ∏ k_1, ∫ (t : ℝ) in Set.Ico (![t 0 i, t 1 j, t 2 k] k_1) (![t 0 (i + 1), t 1 (j + 1), t 2 (k + 1)] k_1), ![f, g, h] k_1 t
  simp only [Fin.prod_univ_three] at this; /-> this : ∫ (x : Space) in …, ![f, g, h] 0 (x.ofLp 0) * ![f, g, h] 1 (x.ofLp 1) * ![f, g, h] 2 (x.ofLp 2) = ((∫ (t : ℝ) in Set.Ico (![t 0 i, t 1 j, t 2 k] 0) (… 0), ![f, g, h] 0 t) * ∫ (t : ℝ) in Set.Ico (![t 0 i, t 1 j, t 2 k] 1) (![t 0 (i + 1), t 1 (j + 1), t 2 (k + 1)] 1), ![f, g, h] 1 t) * ∫ (t : ℝ) in Set.Ico (![t 0 i, t 1 j, t 2 k] 2) (![t 0 (i + 1), t 1 (j + 1), t 2 (k + 1)] 2), ![f, g, h] 2 t -/ exact this
lemma ipoly {a b:ℝ} (h:a<b) (c d e p q:ℝ) {f:ℝ→ℝ} (H:∀ s,f (s+(a+b)/2)=c+d*s+e*s^2+p*s^3+q*s^4) : ∫ s in Set.Ico a b,f s=c*(b-a)+e*(b-a)^3/12+q*(b-a)^5/80 := by
  have := intervalIntegral.integral_comp_add_right (a:=a-(a+b)/2) (b:=b-(a+b)/2) f ((a+b)/2)
  --> this : ∫ (x : ℝ) in a - (a + b) / 2..b - (a + b) / 2, f (x + (a + b) / 2) = ∫ (x : ℝ) in a - (a + b) / 2 + (a + b) / 2..b - (a + b) / 2 + (a + b) / 2, f x
  simp only [sub_add_cancel,H] at this
  --> this : ∫ (x : ℝ) in a - (a + b) / 2..b - (a + b) / 2, c + d * x + e * x ^ 2 + p * x ^ 3 + q * x ^ 4 = ∫ (x : ℝ) in a..b, f x
  rw [integral_Ico_eq_integral_Ioc,←intervalIntegral.integral_of_le h.le,←this]
  --> ⊢ ∫ (x : ℝ) in a - (a + b) / 2..b - (a + b) / 2, c + d * x + e * x ^ 2 + p * x ^ 3 + q * x ^ 4 = …
  simp (disch:=exact Continuous.intervalIntegrable (by fun_prop) _ _) only [intervalIntegral.integral_add]
  --> ⊢ ((((∫ (x : ℝ) in a - (a + b) / 2..b - (a + b) / 2, c) + ∫ (x : ℝ) in a - (a + b) / 2..b - (a + b) / 2, d * x) + ∫ (x : ℝ) in a - (a + b) / 2..b - (a + b) / 2, e * x ^ 2) + ∫ (x : ℝ) in a - (a + b) / 2..b - (a + b) / 2, p * x ^ 3) + ∫ (x : ℝ) in a - (a + b) / 2..b - (a + b) / 2, q * x ^ 4 = …
  rw [intervalIntegral.integral_const_mul d (fun x=>x)]
  --> ⊢ (((… + d * ∫ (x : ℝ) in a - (a + b) / 2..b - (a + b) / 2, x) + …) + …) + … = …
  simp; /-> ⊢ (b - a) * c + d * (((b - (a + b) / 2) ^ 2 - (a - (a + b) / 2) ^ 2) / 2) + e * (((b - (a + b) / 2) ^ 3 - (a - (a + b) / 2) ^ 3) / (2 + 1)) + p * (((b - (a + b) / 2) ^ 4 - (a - (a + b) / 2) ^ 4) / (3 + 1)) + q * (((b - (a + b) / 2) ^ 5 - (a - (a + b) / 2) ^ 5) / (4 + 1)) = … -/ ring
lemma near_le {l h y:ℝ} (p:l≤y) (q:y≤h) : near l h≤y^2 := by
  rw [←sq_abs y]; exact pow_le_pow_left₀ (le_max_left _ _) (max_le (abs_nonneg _) (max_le (p.trans (le_abs_self _)) (by linarith [neg_le_abs y]))) 2
lemma le_far {l h y:ℝ} (p:y≤l) (q:-y≤h) : y^2≤(max l h)^2 := sq_le_sq' (by linarith [le_max_right l h]) (le_max_of_le_left p)
def R (a:ℕ) : Space := !₂[nX a 0,nX a 1,nX a 2]
lemma nsqR (x:Space) (a) : ‖x-R a‖^2=(x 0-nX a 0)^2+(x 1-nX a 1)^2+(x 2-nX a 2)^2 := nsq _ _
lemma nuc : nuclei=nucleiOf 4 nZ nX := rfl
lemma nZ0 (a) : 0≤nZ a := by unfold nZ; split_ifs <;> norm_num
lemma nrep : nuclearRepulsion nuclei=enuc := by rw [nuc,nuclearRepulsion_nucleiOf]; /-> ⊢ ∑ a ∈ range 4, ∑ b ∈ range a, nZ a * nZ b / √(∑ k ∈ range 3, (nX a k - nX b k) ^ 2) = enuc -/ rfl
def VN (x:Space) := ∑ a∈range 4,nZ a/‖x-R a‖
@[fun_prop] lemma wVN : Weight VN := by unfold VN; /-> ⊢ Weight fun x => ∑ a ∈ range 4, nZ a / ‖x - R a‖ -/ fun_prop
lemma nsum (x:Space) : (nuclei.map fun n=>n.1/‖x-n.2‖).sum=VN x := by rw [nuc,sum_nucleiOf]; /-> ⊢ ∑ a ∈ range 4, (nZ a, !₂[nX a 0, nX a 1, nX a 2]).1 / ‖x - (nZ a, !₂[nX a 0, nX a 1, nX a 2]).2‖ = VN x -/ rfl
end W
end
end

-- Module LN
def LN.Facts : Prop :=
  (∀ «a» : ℕ, «a» < (3 : ℕ) → (((Numerics.«lt» «a» (0 : ℕ)) ≤ (-(Numerics.«ax» «a»))) ∧ (((Numerics.«ax» «a») ≤ (Numerics.«lt» «a» (Numerics.«ln» «a»))) ∧ (∀ «i» : ℕ, «i» < ((Numerics.«ln» «a») + (1 : ℕ)) → ((Numerics.«lt» «a» «i») < (Numerics.«lt» «a» («i» + (1 : ℕ)))))))) … (the rest restates the numerics in Lean)
section

end

-- Module L0
section
noncomputable section
namespace W
open QM Finset Numerics
def qf (n:ℕ) (A:T) (v:ℕ→ℝ) := ∑ i∈range n,∑ j∈range n,v i*A i j*v j
def mv (n:ℕ) (Z:T) (v:ℕ→ℝ) (p:ℕ) := ∑ k∈range n,Z p k*v k
variable {n r:ℕ} {A B Z:T} {v w:ℕ→ℝ}
lemma qle (h:psd n fun i j=>A i j-B i j) (v) : qf n B v≤qf n A v := by
  have : 0≤qf n (fun i j=>A i j-B i j) v := h v
  simpa [qf,mul_sub,sub_mul] using this
lemma qadd : qf n (fun i j=>A i j+B i j) v=qf n A v+qf n B v := by simp [qf,mul_add,add_mul,sum_add_distrib]
lemma qdiag : qf n (fun i j=>if i=j then w i else 0) v=∑ i∈range n,w i*v i^2 := seq fun i h=>by simp [h]; /-> ⊢ v i * w i * v i = w i * v i ^ 2 -/ ring
lemma qprod : qf n (fun i j=>∑ p∈range r,A p i*B p j) v=∑ p∈range r,mv n A v p*mv n B v p := by
  simp only [qf,mv,sum_mul_sum]; simp only [mul_sum,sum_mul]
  --> ⊢ ∑ x ∈ range n, ∑ x_1 ∈ range n, ∑ i ∈ range r, v x * (A i x * B i x_1) * v x_1 = ∑ p ∈ range r, ∑ i ∈ range n, ∑ j ∈ range n, A p i * v i * (B p j * v j)
  rw [sum_comm (s:=range r)]; refine seq fun i _=>?_
  --> i : ℕ;  x✝ : i < n
  --> ⊢ ∑ x ∈ range n, ∑ i_1 ∈ range r, v i * (A i_1 i * B i_1 x) * v x = ∑ x ∈ range r, ∑ j ∈ range n, A x i * v i * (B x j * v j)
  rw [sum_comm]; /-> ⊢ ∑ y ∈ range r, ∑ x ∈ range n, v i * (A y i * B y x) * v x = … -/ exact seq fun _ _=>seq fun _ _=>by ring
lemma mvmv (p) : mv n (fun p j=>∑ q∈range r,A p q*Z q j) v p=mv r A (mv n Z v) p := by
  simp only [mv,mul_sum,sum_mul,mul_assoc]; /-> ⊢ ∑ x ∈ range n, ∑ x_1 ∈ range r, A p x_1 * (Z x_1 x * v x) = ∑ k ∈ range r, ∑ i ∈ range n, A p k * (Z k i * v i) -/ exact sum_comm
lemma qcon : qf n (fun i j=>∑ p∈range r,Z p i*∑ q∈range r,A p q*Z q j) v=qf r A (mv n Z v) := by
  rw [qprod]; refine seq fun p _=>?_
  --> p : ℕ;  x✝ : p < r
  --> ⊢ mv n Z v p * mv n (fun p j => ∑ q ∈ range r, A p q * Z q j) v p = ∑ j ∈ range r, mv n Z v p * A p j * mv n Z v j
  rw [mvmv]; simp only [mul_assoc,←mul_sum]; /-> ⊢ mv n Z v p * mv r A (mv n Z v) p = mv n Z v p * ∑ i ∈ range r, A p i * mv n Z v i -/ rfl
lemma flat (f:ℕ→ℝ) : ∑ l∈range (n*r),f l=∑ i∈range n,∑ p∈range r,f (i*r+p) := by
  induction n with
  | zero => simp
  | succ n ih => rw [Nat.succ_mul,sum_range_add,ih,sum_range_succ]
lemma dv {i p:ℕ} (h:p<r) : (i*r+p)/r=i ∧ (i*r+p)%r=p := ⟨by rw [add_comm,Nat.add_mul_div_right _ _ (by omega),Nat.div_eq_of_lt h,zero_add],by simp [Nat.mod_eq_of_lt h]⟩
def fl (r:ℕ) (a:T) (l:ℕ) := a (l/r) (l%r)
lemma qflat (F:ℕ→ℕ→T) (a:T) : qf (n*r) (fun k l=>F (k/r) (k%r) (l/r) (l%r)) (fl r a)=∑ i∈range n,∑ p∈range r,∑ j∈range n,∑ q∈range r,a i p*F i p j q*a j q := by
  simp only [qf,flat,fl]; /-> ⊢ ∑ i ∈ range n, ∑ p ∈ range r, ∑ i_1 ∈ range n, ∑ p_1 ∈ range r, a ((i * r + p) / r) ((i * r + p) % r) * F ((i * r + p) / r) ((i * r + p) % r) ((i_1 * r + p_1) / r) ((i_1 * r + p_1) % r) * a ((i_1 * r + p_1) / r) ((i_1 * r + p_1) % r) = … -/ exact seq fun _ _=>seq fun _ p=>seq fun _ _=>seq fun _ q=>by simp only [dv p,dv q]
lemma qblk (H:ℕ→T) (a:T) : qf (n*r) (fun k l=>(if k/r=l/r then w (k/r)*H (k/r) (k%r) (l%r) else 0)+(if k%r=l%r then A (k/r) (l/r) else 0)) (fl r a)=∑ i∈range n,w i*qf r (H i) (a i)+∑ p∈range r,qf n A (a · p) := by
  rw [qadd,qflat (fun i p j q=>if i=j then w i*H i p q else 0),qflat (fun i p j q=>if p=q then A i j else 0)]
  --> ⊢ ∑ i ∈ range n, ∑ p ∈ range r, ∑ j ∈ range n, ∑ q ∈ range r, (a i p * if i = j then w i * H i p q else 0) * a j q + ∑ i ∈ range n, ∑ p ∈ range r, ∑ j ∈ range n, ∑ q ∈ range r, (a i p * if p = q then A i j else 0) * a j q = …
  congr 1
  --> ⊢ ∑ i ∈ range n, ∑ p ∈ range r, ∑ j ∈ range n, ∑ q ∈ range r, (a i p * if i = j then w i * H i p q else 0) * a j q = ∑ i ∈ range n, w i * qf r (H i) (a i)
  · refine seq fun i h=>?_
    --> i : ℕ;  h : i < n  ⊢ … = w i * qf r (H i) (a i)
    simp [qf,h,mul_sum]; /-> ⊢ ∑ x ∈ range r, ∑ x_1 ∈ range r, a i x * (w i * H i x x_1) * a i x_1 = ∑ x ∈ range r, ∑ i_1 ∈ range r, w i * (a i x * H i x i_1 * a i i_1) -/ exact seq fun _ _=>seq fun _ _=>by ring
  --> ⊢ ∑ i ∈ range n, ∑ p ∈ range r, ∑ j ∈ range n, ∑ q ∈ range r, (a i p * if p = q then A i j else 0) * a j q = ∑ p ∈ range r, qf n A fun x => a x p
  · rw [sum_comm]; /-> ⊢ ∑ y ∈ range r, ∑ x ∈ range n, ∑ j ∈ range n, ∑ q ∈ range r, (a x y * if y = q then A x j else 0) * a j q = … -/ exact seq fun p h=>by simp [qf,h]
def kin (a:ℕ) (v:ℕ→ℝ) := ∑ e∈range (ln a-1),2/(lh a e+lh a (e+1))*(v (e+1)-v e)^2
def th : ℝ := 0.49945-eps 0
lemma qK (a) : qf (ln a) (KK a) v=th*kin a v := by
  unfold KK; rw [qprod,kin,mul_sum]; refine seq fun e h=>?_
  --> e : ℕ;  h : e < ln a - 1
  --> ⊢ mv (ln a) (fun e i => (0.49945 - eps 0) * (2 / (lh a e + lh a (e + 1))) * df e i) v e * mv (ln a) df v e = th * (2 / (lh a e + lh a (e + 1)) * (v (e + 1) - v e) ^ 2)
  have p:e<ln a := by omega
  have q:e+1<ln a := by omega
  rw [←th]
  --> ⊢ mv (ln a) (fun e i => th * (2 / (lh a e + lh a (e + 1))) * df e i) v e * mv (ln a) df v e = …
  simp [mv,df,mul_sub,sub_mul,p,q]; /-> ⊢ th * (2 / (lh a e + lh a (e + 1))) * v (e + 1) * v (e + 1) - th * (2 / (lh a e + lh a (e + 1))) * v e * v (e + 1) - (th * (2 / (lh a e + lh a (e + 1))) * v (e + 1) * v e - th * (2 / (lh a e + lh a (e + 1))) * v e * v e) = … -/ ring
lemma lhp (g:Grid lt ln) {a i} (h:i<ln a) (ha:a<3:=by omega) : 0<lh a i := sub_pos.2 (g.inc h ha)
lemma kbes (g:Grid lt ln) (a) (ha:a<3) (h:psd n fun k l=>(if k=l then w k else 0)-∑ p∈range r,Z p k*Z p l) (m:T) : ∑ p∈range r,kin a (fun i=>mv n Z (m i) p)≤∑ k∈range n,w k*kin a (m · k) := by
  simp only [kin,mul_sum]; rw [sum_comm,sum_comm (s:=range n)]; refine sle fun e he=>?_
  --> e : ℕ;  he : e < ln a - 1
  --> ⊢ ∑ x ∈ range r, 2 / (lh a e + lh a (e + 1)) * (mv n Z (m (e + 1)) x - mv n Z (m e) x) ^ 2 ≤ ∑ x ∈ range n, w x * (2 / (lh a e + lh a (e + 1)) * (m (e + 1) x - m e x) ^ 2)
  simp only [mul_left_comm (w _),←mul_sum]
  --> ⊢ 2 / (lh a e + lh a (e + 1)) * ∑ i ∈ range r, (mv n Z (m (e + 1)) i - mv n Z (m e) i) ^ 2 ≤ 2 / (lh a e + lh a (e + 1)) * ∑ i ∈ range n, w i * (m (e + 1) i - m e i) ^ 2
  have p:=lhp g (show e<ln a by omega); have q:=lhp g (show e+1<ln a by omega)
  --> p : 0 < lh a e;  q : 0 < lh a (e + 1)
  refine mul_le_mul_of_nonneg_left ?_ (by positivity)
  --> ⊢ ∑ i ∈ range r, (mv n Z (m (e + 1)) i - mv n Z (m e) i) ^ 2 ≤ ∑ i ∈ range n, w i * (m (e + 1) i - m e i) ^ 2
  have := qle h fun k=>m (e+1) k-m e k
  --> this : (qf n (fun i j => ∑ p ∈ range r, Z p i * Z p j) fun k => m (e + 1) k - m e k) ≤ qf n (fun i j => if i = j then w i else 0) fun k => m (e + 1) k - m e k
  rw [qprod,qdiag] at this; simp only [←sq] at this
  --> this : ∑ x ∈ range r, mv n Z (fun k => m (e + 1) k - m e k) x ^ 2 ≤ ∑ i ∈ range n, w i * (m (e + 1) i - m e i) ^ 2
  simpa [mv,mul_sub] using this
def KT (m:ℕ→T) := (∑ j∈range (ln 1),∑ k∈range (ln 2),lh 1 j*lh 2 k*kin 0 (m · j k))+(∑ i∈range (ln 0),∑ k∈range (ln 2),lh 0 i*lh 2 k*kin 1 (m i · k))+∑ j∈range (ln 1),∑ i∈range (ln 0),lh 1 j*lh 0 i*kin 2 (m i j)
def vol (i j k:ℕ) := lh 0 i*lh 1 j*lh 2 k
lemma disc (F:LN.Facts) (m:ℕ→T) : 0≤th*KT m+S3 ln (fun i j k=>vol i j k*cw i j k*m i j k^2)+∑ a∈range 3,S3 ln (fun i j k=>orb2 a i j k*m i j k)^2 := by
  obtain ⟨g,e,-,-,-,z1,z2,p1,p2,p3,-⟩:=F
  --> g : ∀ a < 3, lt a 0 ≤ -ax a ∧ ax a ≤ lt a (ln a) ∧ ∀ i < ln a + 1, lt a i < lt a (i + 1)
  --> e : 0 < eps 0 ∧ eps 0 < 0.4
  --> z1 : psd (ln 2) fun k l => (if k = l then lh 2 k else 0) - ∑ p ∈ range r1, Z1 p k * Z1 p l
  --> z2 : psd (ln 0 * r1) fun k l => (if k = l then lh 0 (k / r1) else 0) - ∑ p ∈ range r2, Z2 p k * Z2 p l
  --> p1 : ∀ j < ln 1, ∀ i < ln 0, psd (ln 2) fun k l => (if k = l then lh 2 k * cw i j k else 0) + KK 2 k l - ∑ p ∈ range r1, Z1 p k * HZ1 j i p l
  --> p2 : ∀ j < ln 1, psd (ln 0 * r1) fun k l => ((if k / r1 = l / r1 then lh 0 (k / r1) * H1 j (k / r1) (k % r1) (l % r1) else 0) + if k % r1 = l % r1 then KK 0 (k / r1) (l / r1) else 0) - ∑ p ∈ range r2, Z2 p k * HZ2 j p l
  --> p3 : psd (ln 1 * r2) fun k l => ((if k / r2 = l / r2 then lh 1 (k / r2) * H2 (k / r2) (k % r2) (l % r2) else 0) + if k % r2 = l % r2 then KK 1 (k / r2) (l / r2) else 0) + ∑ a ∈ range 3, orb a k * orb a l
  have t0:0≤th := by unfold th; /-> ⊢ 0 ≤ 0.49945 - eps 0 -/ linarith [e.2]
  let a j i:=mv (ln 2) Z1 (m i j)
  let b j:=mv (ln 0*r1) Z2 (fl r1 (a j))
  have h3:0≤qf _ _ (fl r2 b) := p3 _
  --> h3 : 0 ≤ qf (ln 1 * r2) (fun k l => ((if k / r2 = l / r2 then lh 1 (k / r2) * H2 (k / r2) (k % r2) (l % r2) else 0) + if k % r2 = l % r2 then KK 1 (k / r2) (l / r2) else 0) + ∑ a ∈ range 3, orb a k * orb a l) (fl r2 b)
  rw [qadd,qblk (w:=lh 1) (A:=KK 1) H2,qprod] at h3
  --> h3 : 0 ≤ (∑ i ∈ range (ln 1), lh 1 i * qf r2 (H2 i) (b i) + ∑ p ∈ range r2, qf (ln 1) (KK 1) fun x => b x p) + ∑ p ∈ range 3, mv (ln 1 * r2) orb (fl r2 b) p * mv (ln 1 * r2) orb (fl r2 b) p
  have o (c) : mv (ln 1*r2) orb (fl r2 b) c=S3 ln (fun i j k=>orb2 c i j k*m i j k) := by
    rw [S3,sum_comm,mv,flat]; refine seq fun j _=>?_
    --> j : ℕ;  x✝ : j < ln 1
    --> ⊢ ∑ p ∈ range r2, orb c (j * r2 + p) * fl r2 b (j * r2 + p) = ∑ x ∈ range (ln 0), ∑ k ∈ range (ln 2), orb2 c x j k * m x j k
    refine Eq.trans (seq fun q h=>?_) ((mvmv (n:=ln 0*r1) (r:=r2) (A:=fun c q=>orb c (j*r2+q)) (Z:=Z2) (v:=fl r1 (a j)) c).symm.trans ?_)
    --> q : ℕ;  h : q < r2
    --> ⊢ orb c (j * r2 + q) * fl r2 b (j * r2 + q) = (fun c q => orb c (j * r2 + q)) c q * mv (ln 0 * r1) Z2 (fl r1 (a j)) q
    · simp only [fl,dv h,b]
    --> ⊢ mv (ln 0 * r1) (fun p j_1 => ∑ q ∈ range r2, orb p (j * r2 + q) * Z2 q j_1) (fl r1 (a j)) c = …
    rw [mv,flat]; refine seq fun i _=>?_
    --> i : ℕ;  x✝ : i < ln 0
    --> ⊢ ∑ p ∈ range r1, (∑ q ∈ range r2, orb c (j * r2 + q) * Z2 q (i * r1 + p)) * fl r1 (a j) (i * r1 + p) = ∑ k ∈ range (ln 2), orb2 c i j k * m i j k
    refine Eq.trans (seq fun q h=>?_) (mvmv (n:=ln 2) (r:=r1) (A:=fun c p=>orb1 c j (i*r1+p)) (Z:=Z1) (v:=m i j) c).symm
    --> q : ℕ;  h : q < r1
    --> ⊢ (∑ q_1 ∈ range r2, orb c (j * r2 + q_1) * Z2 q_1 (i * r1 + q)) * fl r1 (a j) (i * r1 + q) = (fun c p => orb1 c j (i * r1 + p)) c q * mv (ln 2) Z1 (m i j) q
    simp only [fl,dv h,a,orb1]
  have y : ∑ p∈range r2,kin 1 (b · p)≤∑ i∈range (ln 0),∑ k∈range (ln 2),lh 0 i*lh 2 k*kin 1 (m i · k) := by
    refine (kbes g 1 (by omega) z2 fun j=>fl r1 (a j)).trans ?_
    --> ⊢ (∑ k ∈ range (ln 0 * r1), lh 0 (k / r1) * kin 1 fun x => fl r1 (a x) k) ≤ …
    rw [flat]; refine sle fun i hi=>?_
    --> i : ℕ;  hi : i < ln 0
    --> ⊢ (∑ p ∈ range r1, lh 0 ((i * r1 + p) / r1) * kin 1 fun x => fl r1 (a x) (i * r1 + p)) ≤ …
    have := mul_le_mul_of_nonneg_left (kbes g 1 (by omega) z1 (m i)) (lhp g hi).le
    --> this : (lh 0 i * ∑ p ∈ range r1, kin 1 fun i_1 => mv (ln 2) Z1 (m i i_1) p) ≤ lh 0 i * ∑ k ∈ range (ln 2), lh 2 k * kin 1 fun x => m i x k
    simp only [mul_sum,←mul_assoc] at this
    --> this : (∑ i_1 ∈ range r1, lh 0 i * kin 1 fun i_2 => mv (ln 2) Z1 (m i i_2) i_1) ≤ ∑ x ∈ range (ln 2), lh 0 i * lh 2 x * kin 1 fun x_1 => m i x_1 x
    exact (seq fun p h=>by simp only [fl,dv h,a]).le.trans this
  have x : ∑ j∈range (ln 1),lh 1 j*qf r2 (H2 j) (b j)≤∑ j∈range (ln 1),lh 1 j*(∑ i∈range (ln 0),lh 0 i*(∑ k∈range (ln 2),lh 2 k*cw i j k*m i j k^2+th*kin 2 (m i j))+th*∑ k∈range (ln 2),lh 2 k*kin 0 (m · j k)) := by
    refine sle fun j hj=>mul_le_mul_of_nonneg_left ?_ (lhp g hj).le
    --> j : ℕ;  hj : j < ln 1  ⊢ qf r2 (H2 j) (b j) ≤ … + …
    have := qle (p2 j hj) (fl r1 (a j))
    --> this : qf (ln 0 * r1) (fun i j_1 => ∑ p ∈ range r2, Z2 p i * HZ2 j p j_1) (fl r1 (a j)) ≤ qf (ln 0 * r1) (fun i j_1 => (if i / r1 = j_1 / r1 then lh 0 (i / r1) * H1 j (i / r1) (i % r1) (j_1 % r1) else 0) + if i % r1 = j_1 % r1 then KK 0 (i / r1) (j_1 / r1) else 0) (fl r1 (a j))
    unfold HZ2 at this; rw [qcon,qblk (w:=lh 0) (A:=KK 0) (H1 j)] at this
    --> this : qf r2 (H2 j) (mv (ln 0 * r1) Z2 (fl r1 (a j))) ≤ ∑ i ∈ range (ln 0), lh 0 i * qf r1 (H1 j i) (a j i) + ∑ p ∈ range r1, qf (ln 0) (KK 0) fun x => a j x p
    simp only [qK,←mul_sum] at this
    --> this : … ≤ … + th * ∑ i ∈ range r1, kin 0 fun x => a j x i
    refine this.trans (add_le_add (sle fun i hi=>mul_le_mul_of_nonneg_left ?_ (lhp g hi).le) (mul_le_mul_of_nonneg_left (kbes g 0 (by omega) z1 (m · j)) t0))
    --> i : ℕ;  hi : i < ln 0
    --> ⊢ qf r1 (H1 j i) (a j i) ≤ ∑ k ∈ range (ln 2), lh 2 k * cw i j k * m i j k ^ 2 + th * kin 2 (m i j)
    have := qle (p1 j hj i hi) (m i j)
    --> this : qf (ln 2) (fun i_1 j_1 => ∑ p ∈ range r1, Z1 p i_1 * HZ1 j i p j_1) (m i j) ≤ qf (ln 2) (fun i_1 j_1 => (if i_1 = j_1 then lh 2 i_1 * cw i j i_1 else 0) + KK 2 i_1 j_1) (m i j)
    unfold HZ1 at this; /-> this : qf (ln 2) (fun i_1 j_1 => ∑ p ∈ range r1, Z1 p i_1 * ∑ q ∈ range r1, H1 j i p q * Z1 q j_1) (m i j) ≤ … -/ rwa [qcon,qadd,qdiag,qK] at this
  simp only [o,qK,←mul_sum,←sq] at h3
  --> h3 : 0 ≤ (… + th * ∑ i ∈ range r2, kin 1 fun x => b x i) + ∑ x ∈ range 3, (S3 ln fun i j k => orb2 x i j k * m i j k) ^ 2
  have y:=mul_le_mul_of_nonneg_left y t0
  --> y : (th * ∑ p ∈ range r2, kin 1 fun x => b x p) ≤ th * …
  refine h3.trans (add_le_add ((add_le_add x y).trans (le_of_eq ?_)) le_rfl)
  --> ⊢ (∑ j ∈ range (ln 1), lh 1 j * (∑ i ∈ range (ln 0), lh 0 i * (∑ k ∈ range (ln 2), lh 2 k * cw i j k * m i j k ^ 2 + th * kin 2 (m i j)) + th * ∑ k ∈ range (ln 2), lh 2 k * kin 0 fun x => m x j k) + th * ∑ i ∈ range (ln 0), ∑ k ∈ range (ln 2), lh 0 i * lh 2 k * kin 1 fun x => m i x k) = th * KT m + …
  rw [S3,sum_comm (s:=range (ln 0)) (t:=range (ln 1))]
  --> ⊢ … = th * KT m + ∑ y ∈ range (ln 1), ∑ x ∈ range (ln 0), ∑ k ∈ range (ln 2), vol x y k * cw x y k * m x y k ^ 2
  simp only [KT,vol,mul_add,sum_add_distrib,mul_sum]
  simp only [mul_assoc,mul_comm,mul_left_comm]; ring
end W
end
end

-- Module L1
section
noncomputable section
namespace W
open QM Finset Numerics
variable {u:Space→ℝ} {i j k:ℕ}
@[fun_prop] lemma cpd (hu:Test u) (v) : Continuous (pd v u) := (hu.smooth.continuous_fderiv (by simp)).clm_apply continuous_const
def ins (a:Fin 3) (s:ℝ) (y:Fin 2→ℝ) : Space := WithLp.toLp 2 (a.insertNth s y)
def face (a:Fin 3) (l h:Fin 3→ℝ) : Set (Fin 2→ℝ) := Set.univ.pi fun j=>Set.Ico (l (a.succAbove j)) (h (a.succAbove j))
lemma fub {f:Space→ℝ} (hf:Continuous f) (a l h) (p q:ℝ) : IntegrableOn (fun y=>∫ s in Set.Ico p q,f (ins a s y)) (face a l h) ∧ ∫ y in face a l h,∫ s in Set.Ico p q,f (ins a s y)=∫ x in cuboid (Function.update l a p) (Function.update h a q),f x := by
  let e : ℝ×(Fin 2→ℝ) ≃ᵐ Space := (MeasurableEquiv.piFinSuccAbove (fun _=>ℝ) a).symm.trans (MeasurableEquiv.toLp 2 _)
  have m:MeasurePreserving e := (PiLp.volume_preserving_toLp (Fin 3)).comp (volume_preserving_piFinSuccAbove (fun _=>ℝ) a).symm
  have ee (z) : e z=ins a z.1 z.2 := rfl
  have s : e ⁻¹' cuboid (Function.update l a p) (Function.update h a q)=Set.Ico p q ×ˢ face a l h := by
    ext z; simp only [Set.mem_preimage,cuboid,Set.mem_setOf_eq,ee]; rw [Fin.forall_iff_succAbove a]; /-> z : ℝ × (Fin 2 → ℝ)  ⊢ ((ins a z.1 z.2).ofLp a ∈ Set.Ico (Function.update l a p a) (Function.update h a q a) ∧ ∀ (i : Fin 2), (ins a z.1 z.2).ofLp (a.succAbove i) ∈ Set.Ico (Function.update l a p (a.succAbove i)) (Function.update h a q (a.succAbove i))) ↔ z ∈ Set.Ico p q ×ˢ face a l h -/ simp [ins,face,-Fin.forall_fin_two]
  have m:=m.restrict_preimage_emb e.measurableEmbedding (cuboid (Function.update l a p) (Function.update h a q))
  --> m : MeasurePreserving (⇑e) (volume.restrict (⇑e ⁻¹' cuboid (Function.update l a p) (Function.update h a q))) (volume.restrict (cuboid (Function.update l a p) (Function.update h a q)))
  rw [s,Measure.volume_eq_prod,←Measure.prod_restrict] at m
  --> m : MeasurePreserving (⇑e) ((volume.restrict (Set.Ico p q)).prod (volume.restrict (face a l h))) …
  have I:=(m.integrable_comp_emb e.measurableEmbedding).2 (icub hf)
  --> I : Integrable (f ∘ ⇑e) ((volume.restrict (Set.Ico p q)).prod (volume.restrict (face a l h)))
  exact ⟨I.integral_prod_right,(integral_prod_symm _ I).symm.trans (m.integral_comp' f)⟩
lemma one {f d:ℝ→ℝ} (h:∀ s,HasDerivAt f (d s) s) (hd:Continuous d) {p q:ℝ} (pq:p<q) (A B:ℝ) : 2*(B*f q-A*f p)-2*((B-A)/(q-p))*(∫ s in Set.Ico p q,f s)-(q-p)*(A^2+B^2)/2≤∫ s in Set.Ico p q,d s^2 := by
  have hf:Continuous f := continuous_iff_continuousAt.2 fun s=>(h s).continuousAt
  have z:=sub_pos.2 pq
  --> z : 0 < q - p
  obtain ⟨c,rfl⟩ : ∃ c,B=A+c*(q-p) := ⟨(B-A)/(q-p),by field_simp; /-> ⊢ B = A + (B - A) -/ ring⟩
  --> ⊢ (2 * ((A + c * (q - p)) * f q - A * f p) - 2 * ((A + c * (q - p) - A) / (q - p)) * ∫ (s : ℝ) in Set.Ico p q, f s) - (q - p) * (A ^ 2 + (A + c * (q - p)) ^ 2) / 2 ≤ ∫ (s : ℝ) in Set.Ico p q, d s ^ 2
  rw [show (A+c*(q-p)-A)/(q-p)=c by field_simp; /-> ⊢ A + c * (q - p) - A = c * (q - p) -/ ring]
  --> ⊢ (… - 2 * c * ∫ (s : ℝ) in Set.Ico p q, f s) - … ≤ ∫ (s : ℝ) in Set.Ico p q, d s ^ 2
  have I {g:ℝ→ℝ} (h:Continuous g) : Integrable g (volume.restrict (Set.Ico p q)) := h.integrableOn_Icc.mono_set Set.Ico_subset_Icc_self
  have a:=intervalIntegral.integral_eq_sub_of_hasDerivAt (a:=p) (b:=q) (fun s _=>((((hasDerivAt_id' s).sub_const p).const_mul c).const_add A).fun_mul (h s)) (Continuous.intervalIntegrable (by fun_prop) _ _)
  --> a : ∫ (y : ℝ) in p..q, c * 1 * f y + (A + c * (y - p)) * d y = (A + c * (q - p)) * f q - (A + c * (p - p)) * f p
  rw [intervalIntegral.integral_of_le pq.le,←integral_Ico_eq_integral_Ioc,integral_add (I (by fun_prop)) (I (by fun_prop)),integral_const_mul] at a
  --> a : (c * 1 * ∫ (a : ℝ) in Set.Ico p q, f a) + ∫ (a : ℝ) in Set.Ico p q, (A + c * (a - p)) * d a = …
  have b:=ipoly pq ((A+c*(q-p)/2)^2) (2*c*(A+c*(q-p)/2)) (c^2) 0 0 (f:=fun s=>(A+c*(s-p))^2) (fun s=>by ring)
  --> b : ∫ (s : ℝ) in Set.Ico p q, (A + c * (s - p)) ^ 2 = (A + c * (q - p) / 2) ^ 2 * (q - p) + c ^ 2 * (q - p) ^ 3 / 12 + 0 * (q - p) ^ 5 / 80
  have e : ∫ s in Set.Ico p q,2*((A+c*(s-p))*d s)≤∫ s in Set.Ico p q,d s^2+(A+c*(s-p))^2 := integral_mono (I (by fun_prop)) (I (by fun_prop)) fun s=>by nlinarith [sq_nonneg (A+c*(s-p)-d s)]
  rw [integral_add (I (by fun_prop)) (I (by fun_prop)),integral_const_mul] at e
  --> e : 2 * ∫ (a : ℝ) in Set.Ico p q, (A + c * (a - p)) * d a ≤ (∫ (a : ℝ) in Set.Ico p q, d a ^ 2) + ∫ (a : ℝ) in Set.Ico p q, (A + c * (a - p)) ^ 2
  have : 0≤c^2*(q-p)^3 := by positivity
  linarith
lemma line (g:Grid lt ln) (hu:Test u) (a:Fin 3) (l h) (S:ℝ) (S0:0<S) (hS:volume.real (face a l h)=S) (C:ℕ→Set Space) (hC:∀ i,cuboid (Function.update l a (lt a i)) (Function.update h a (lt a (i+1)))=C i) (m:ℕ→ℝ) (hm:∀ i<ln a,∫ x in C i,u x=S*lh a i*m i) : S*kin a m≤∑ i∈range (ln a),∫ x in C i,pd (unit a) u x^2 := by
  have cu:=hu.smooth.continuous
  --> cu : Continuous u
  have cd:=cpd hu (unit a)
  --> cd : Continuous (pd (unit a) u)
  have I {f:(Fin 2→ℝ)→ℝ} (c:Continuous f) : Integrable f (volume.restrict (face a l h)) := (c.continuousOn.integrableOn_compact (isCompact_univ_pi fun _=>isCompact_Icc)).mono_set (Set.pi_mono fun _ _=>Set.Ico_subset_Icc_self)
  have il (s y) : ins a s y=ins a 0 y+s•unit a := by
    ext b; revert b; rw [Fin.forall_iff_succAbove a]; /-> ⊢ (ins a s y).ofLp a = (ins a 0 y + s • unit a).ofLp a ∧ ∀ (i : Fin 2), (ins a s y).ofLp (a.succAbove i) = (ins a 0 y + s • unit a).ofLp (a.succAbove i) -/ simp [ins,unit]
  have D (y s) : HasDerivAt (fun s=>ins a s y) (unit a) s := by
    rw [funext (il · y)]; /-> ⊢ HasDerivAt (fun x => ins a 0 y + x • unit a) (unit a) s -/ simpa using ((hasDerivAt_id s).smul_const (unit a)).const_add (ins a 0 y)
  obtain ⟨F,hF⟩ : ∃ F:ℕ→ℝ,∀ i,∫ y in face a l h,u (ins a (lt a i) y)=S*F i := ⟨fun i=>(∫ y in face a l h,u (ins a (lt a i) y))/S,fun i=>by field_simp⟩
  have K (i) (hi:i<ln a) : S*(2*(m i-F i)^2/lh a i+2*(F (i+1)-m i)^2/lh a i)≤∫ x in C i,pd (unit a) u x^2 := by
    obtain ⟨i1,e1⟩:=fub cu a l h (lt a i) (lt a (i+1))
    --> i1 : IntegrableOn (fun y => ∫ (s : ℝ) in Set.Ico (lt (↑a) i) (lt (↑a) (i + 1)), u (ins a s y)) (face a l h) volume
    --> e1 : ∫ (y : Fin 2 → ℝ) in face a l h, ∫ (s : ℝ) in Set.Ico (lt (↑a) i) (lt (↑a) (i + 1)), u (ins a s y) = ∫ (x : Space) in cuboid (Function.update l a (lt (↑a) i)) (Function.update h a (lt (↑a) (i + 1))), u x
    obtain ⟨i2,e2⟩:=fub (f:=fun x=>pd (unit a) u x^2) (by fun_prop) a l h (lt a i) (lt a (i+1))
    --> i2 : IntegrableOn (fun y => ∫ (s : ℝ) in Set.Ico (lt (↑a) i) (lt (↑a) (i + 1)), pd (unit a) u (ins a s y) ^ 2) (face a l h) volume
    --> e2 : ∫ (y : Fin 2 → ℝ) in face a l h, ∫ (s : ℝ) in Set.Ico (lt (↑a) i) (lt (↑a) (i + 1)), pd (unit a) u (ins a s y) ^ 2 = ∫ (x : Space) in cuboid (Function.update l a (lt (↑a) i)) (Function.update h a (lt (↑a) (i + 1))), pd (unit a) u x ^ 2
    have i3 (s) := I (f:=fun y=>u (ins a s y)) (by unfold ins; /-> s : ℝ  ⊢ Continuous fun y => u (WithLp.toLp 2 (a.insertNth s y)) -/ fun_prop)
    --> i3 : ∀ (s : ℝ), Integrable (fun y => u (ins a s y)) (volume.restrict (face a l h))
    let A:=2*(m i-F i)/lh a i; let B:=2*(F (i+1)-m i)/lh a i
    have o (y):=one (f:=fun s=>u (ins a s y)) (d:=fun s=>pd (unit a) u (ins a s y)) (fun s=>(hu.smooth.differentiable (by simp) _).hasFDerivAt.comp_hasDerivAt s (D y s)) (cd.comp (continuous_iff_continuousAt.2 fun s=>(D y s).continuousAt)) (g.inc hi) A B
    --> o : ∀ (y : Fin 2 → ℝ), (2 * (B * u (ins a (lt (↑a) (i + 1)) y) - A * u (ins a (lt (↑a) i) y)) - 2 * ((B - A) / (lt (↑a) (i + 1) - lt (↑a) i)) * ∫ (s : ℝ) in Set.Ico (lt (↑a) i) (lt (↑a) (i + 1)), u (ins a s y)) - (lt (↑a) (i + 1) - lt (↑a) i) * (A ^ 2 + B ^ 2) / 2 ≤ ∫ (s : ℝ) in Set.Ico (lt (↑a) i) (lt (↑a) (i + 1)), pd (unit a) u (ins a s y) ^ 2
    have j1:=(((i3 (lt a (i+1))).const_mul B).sub ((i3 (lt a i)).const_mul A)).const_mul 2
    --> j1 : Integrable (fun x => 2 * ((fun x => B * u (ins a (lt (↑a) (i + 1)) x)) - fun x => A * u (ins a (lt (↑a) i) x)) x) (volume.restrict (face a l h))
    have j2:=i1.const_mul (2*((B-A)/(lt a (i+1)-lt a i)))
    --> j2 : Integrable (fun x => 2 * ((B - A) / (lt (↑a) (i + 1) - lt (↑a) i)) * ∫ (s : ℝ) in Set.Ico (lt (↑a) i) (lt (↑a) (i + 1)), u (ins a s x)) (volume.restrict (face a l h))
    have := integral_mono ((j1.sub j2).sub (I continuous_const)) i2 o
    rw [integral_sub' (j1.sub j2) (I continuous_const),integral_sub' j1 j2,integral_const_mul,integral_sub' ((i3 _).const_mul _) ((i3 _).const_mul _)] at this
    simp only [integral_const_mul,hF,e1,e2,hC,hm i hi,setIntegral_const,hS,smul_eq_mul] at this
    --> this : 2 * (B * (S * F (i + 1)) - A * (S * F i)) - 2 * ((B - A) / (lt (↑a) (i + 1) - lt (↑a) i)) * (S * lh (↑a) i * m i) - S * ((lt (↑a) (i + 1) - lt (↑a) i) * (A ^ 2 + B ^ 2) / 2) ≤ ∫ (x : Space) in C i, pd (unit a) u x ^ 2
    refine le_trans (le_of_eq ?_) this
    --> ⊢ … = 2 * (B * (S * F (i + 1)) - A * (S * F i)) - 2 * ((B - A) / (lt (↑a) (i + 1) - lt (↑a) i)) * (S * lh (↑a) i * m i) - S * ((lt (↑a) (i + 1) - lt (↑a) i) * (A ^ 2 + B ^ 2) / 2)
    rw [show lt a (i+1)-lt a i=lh a i from rfl]
    --> ⊢ … = … - 2 * ((B - A) / lh (↑a) i) * (S * lh (↑a) i * m i) - S * (lh (↑a) i * (A ^ 2 + B ^ 2) / 2)
    have z:=lhp g hi
    --> z : 0 < lh (↑a) i
    simp only [A,B]; field_simp; /-> ⊢ (m i - F i) ^ 2 + (F (i + 1) - m i) ^ 2 = 2 * (F (i + 1) * (F (i + 1) - m i) - F i * (m i - F i) - m i * (F (i + 1) - m i - (m i - F i))) - ((m i - F i) ^ 2 + (F (i + 1) - m i) ^ 2) -/ ring
  refine le_trans ?_ (sle K)
  --> ⊢ S * kin (↑a) m ≤ ∑ i ∈ range (ln ↑a), S * (2 * (m i - F i) ^ 2 / lh (↑a) i + 2 * (F (i + 1) - m i) ^ 2 / lh (↑a) i)
  rw [←mul_sum]; refine mul_le_mul_of_nonneg_left ?_ S0.le
  --> ⊢ kin (↑a) m ≤ ∑ i ∈ range (ln ↑a), (2 * (m i - F i) ^ 2 / lh (↑a) i + 2 * (F (i + 1) - m i) ^ 2 / lh (↑a) i)
  unfold kin
  --> ⊢ ∑ e ∈ range (ln ↑a - 1), 2 / (lh (↑a) e + lh (↑a) (e + 1)) * (m (e + 1) - m e) ^ 2 ≤ …
  rcases hn:ln a with _|n
  --> hn : ln ↑a = 0  ⊢ ∑ e ∈ range (0 - 1), … ≤ ∑ i ∈ range 0, …
  · simp
  --> n : ℕ;  hn : ln ↑a = n + 1  ⊢ ∑ e ∈ range (n + 1 - 1), … ≤ ∑ i ∈ range (n + 1), …
  rw [sum_add_distrib,sum_range_succ' _ n,sum_range_succ _ n,Nat.add_sub_cancel]
  --> ⊢ ∑ e ∈ range n, … ≤ ∑ k ∈ range n, 2 * (m (k + 1) - F (k + 1)) ^ 2 / lh (↑a) (k + 1) + 2 * (m 0 - F 0) ^ 2 / lh (↑a) 0 + (∑ x ∈ range n, 2 * (F (x + 1) - m x) ^ 2 / lh (↑a) x + 2 * (F (n + 1) - m n) ^ 2 / lh (↑a) n)
  have : ∑ e∈range n,2/(lh a e+lh a (e+1))*(m (e+1)-m e)^2≤∑ e∈range n,(2*(m (e+1)-F (e+1))^2/lh a (e+1)+2*(F (e+1)-m e)^2/lh a e) := sle fun e he=>by
    --> e : ℕ;  he : e < n
    --> ⊢ … ≤ 2 * (m (e + 1) - F (e + 1)) ^ 2 / lh (↑a) (e + 1) + 2 * (F (e + 1) - m e) ^ 2 / lh (↑a) e
    have p:=lhp g (show e<ln a by omega); have q:=lhp g (show e+1<ln a by omega)
    --> p : 0 < lh (↑a) e;  q : 0 < lh (↑a) (e + 1)
    field_simp; /-> ⊢ lh (↑a) e * lh (↑a) (e + 1) * (m (e + 1) - m e) ^ 2 ≤ (lh (↑a) e + lh (↑a) (e + 1)) * (lh (↑a) e * (m (e + 1) - F (e + 1)) ^ 2 + lh (↑a) (e + 1) * (F (e + 1) - m e) ^ 2) -/ linarith [sq_nonneg (lh a e*(m (e+1)-F (e+1))-lh a (e+1)*(F (e+1)-m e))]
  have p:=lhp g (show 0<ln a by omega); have q:=lhp g (show n<ln a by omega)
  --> p : 0 < lh (↑a) 0;  q : 0 < lh (↑a) n
  rw [sum_add_distrib] at this
  --> this : … ≤ ∑ x ∈ range n, 2 * (m (x + 1) - F (x + 1)) ^ 2 / lh (↑a) (x + 1) + ∑ x ∈ range n, 2 * (F (x + 1) - m x) ^ 2 / lh (↑a) x
  exact this.trans (add_le_add (le_add_of_nonneg_right (by positivity)) (le_add_of_nonneg_right (by positivity)))
def av (u:Space→ℝ) (i j k:ℕ) := (∫ x in cell lt i j k,u x)/vol i j k
lemma volp (g:Grid lt ln) (hi:i<ln 0) (hj:j<ln 1) (hk:k<ln 2) : 0<vol i j k := mul_pos (mul_pos (lhp g hi) (lhp g hj)) (lhp g hk)
lemma iav (g:Grid lt ln) (hi:i<ln 0) (hj:j<ln 1) (hk:k<ln 2) : ∫ x in cell lt i j k,u x=vol i j k*av u i j k := by
  have := volp g hi hj hk; unfold av; /-> this : 0 < vol i j k  ⊢ ∫ (x : Space) in cell lt i j k, u x = vol i j k * ((∫ (x : Space) in cell lt i j k, u x) / vol i j k) -/ field_simp
lemma KTle (g:Grid lt ln) (hu:Test u) : KT (av u)≤S3 ln fun i j k=>∫ x in cell lt i j k,gradSq u x := by
  have e (i j k) : ∫ x in cell lt i j k,gradSq u x=∑ a,∫ x in cell lt i j k,pd (unit a) u x^2 := integral_finsetSum _ fun a _=>icub ((cpd hu _).pow 2)
  have fv (a l h) : volume.real (face a l h)=max (h (a.succAbove 0)-l (a.succAbove 0)) 0*max (h (a.succAbove 1)-l (a.succAbove 1)) 0 := by
    simp only [face,Measure.real,Real.volume_pi_Ico,Fin.prod_univ_two,ENNReal.toReal_mul,ENNReal.toReal_ofReal']
  simp only [e,Fin.sum_univ_three,S3,sum_add_distrib,KT]
  refine add_le_add (add_le_add ?_ ?_) ?_
  --> ⊢ (∑ j ∈ range (ln 1), ∑ k ∈ range (ln 2), lh 1 j * lh 2 k * kin 0 fun x => av u x j k) ≤ ∑ x ∈ range (ln 0), ∑ x_1 ∈ range (ln 1), ∑ x_2 ∈ range (ln 2), ∫ (x : Space) in cell lt x x_1 x_2, pd (unit 0) u x ^ 2
  · rw [sum_comm (s:=range (ln 0))]; refine sle fun j hj=>?_; rw [sum_comm]; refine sle fun k hk=>?_
    --> j : ℕ;  hj : j < ln 1;  k : ℕ;  hk : k < ln 2
    --> ⊢ (lh 1 j * lh 2 k * kin 0 fun x => av u x j k) ≤ ∑ x ∈ range (ln 0), ∫ (x : Space) in cell lt x j k, pd (unit 0) u x ^ 2
    refine line g hu 0 ![lt 0 0,lt 1 j,lt 2 k] ![lt 0 (0+1),lt 1 (j+1),lt 2 (k+1)] _ (mul_pos (lhp g hj) (lhp g hk)) ?_ (fun i=>cell lt i j k) ?_ _ ?_
    --> ⊢ volume.real (face 0 ![lt 0 0, lt 1 j, lt 2 k] ![lt 0 (0 + 1), lt 1 (j + 1), lt 2 (k + 1)]) = lh 1 j * lh 2 k
    · simp [fv,Fin.succAbove,lh,(g.inc hj).le,(g.inc hk).le,mul_comm]
    --> ⊢ ∀ (i : ℕ), cuboid (Function.update ![lt 0 0, lt 1 j, lt 2 k] 0 (lt (↑0) i)) (Function.update ![lt 0 (0 + 1), lt 1 (j + 1), lt 2 (k + 1)] 0 (lt (↑0) (i + 1))) = cell lt i j k
    · intro i; unfold cell; /-> i : ℕ  ⊢ … = cuboid ![lt 0 i, lt 1 j, lt 2 k] ![lt 0 (i + 1), lt 1 (j + 1), lt 2 (k + 1)] -/ congr 1 <;> ext b <;> fin_cases b <;> rfl
    --> ⊢ ∀ i < ln ↑0, ∫ (x : Space) in cell lt i j k, u x = lh 1 j * lh 2 k * lh (↑0) i * av u i j k
    · intro i hi; rw [iav g hi hj hk,vol]; change _=_*lh 0 i*_; /-> i : ℕ;  hi : i < ln ↑0  ⊢ lh 0 i * lh 1 j * lh 2 k * av u i j k = lh 1 j * lh 2 k * lh 0 i * av u i j k -/ ring
  --> ⊢ (∑ i ∈ range (ln 0), ∑ k ∈ range (ln 2), lh 0 i * lh 2 k * kin 1 fun x => av u i x k) ≤ ∑ x ∈ range (ln 0), ∑ x_1 ∈ range (ln 1), ∑ x_2 ∈ range (ln 2), ∫ (x : Space) in cell lt x x_1 x_2, pd (unit 1) u x ^ 2
  · refine sle fun i hi=>?_; rw [sum_comm]; refine sle fun k hk=>?_
    --> i : ℕ;  hi : i < ln 0;  k : ℕ;  hk : k < ln 2
    --> ⊢ (lh 0 i * lh 2 k * kin 1 fun x => av u i x k) ≤ ∑ x ∈ range (ln 1), ∫ (x : Space) in cell lt i x k, pd (unit 1) u x ^ 2
    refine line g hu 1 ![lt 0 i,lt 1 0,lt 2 k] ![lt 0 (i+1),lt 1 (0+1),lt 2 (k+1)] _ (mul_pos (lhp g hi) (lhp g hk)) ?_ (fun j=>cell lt i j k) ?_ _ ?_
    --> ⊢ volume.real (face 1 ![lt 0 i, lt 1 0, lt 2 k] ![lt 0 (i + 1), lt 1 (0 + 1), lt 2 (k + 1)]) = lh 0 i * lh 2 k
    · simp [fv,Fin.succAbove,lh,(g.inc hi).le,(g.inc hk).le,mul_comm]
    --> ⊢ ∀ (i_1 : ℕ), cuboid (Function.update ![lt 0 i, lt 1 0, lt 2 k] 1 (lt (↑1) i_1)) (Function.update ![lt 0 (i + 1), lt 1 (0 + 1), lt 2 (k + 1)] 1 (lt (↑1) (i_1 + 1))) = cell lt i i_1 k
    · intro j; unfold cell; /-> j : ℕ  ⊢ cuboid (Function.update ![lt 0 i, lt 1 0, lt 2 k] 1 (lt (↑1) j)) (Function.update … 1 (lt (↑1) (j + 1))) = cuboid ![lt 0 i, lt 1 j, lt 2 k] ![lt 0 (i + 1), lt 1 (j + 1), lt 2 (k + 1)] -/ congr 1 <;> ext b <;> fin_cases b <;> rfl
    --> ⊢ ∀ i_1 < ln ↑1, ∫ (x : Space) in cell lt i i_1 k, u x = lh 0 i * lh 2 k * lh (↑1) i_1 * av u i i_1 k
    · intro j hj; rw [iav g hi hj hk,vol]; change _=_*lh 1 j*_; /-> j : ℕ;  hj : j < ln ↑1  ⊢ lh 0 i * lh 1 j * lh 2 k * av u i j k = lh 0 i * lh 2 k * lh 1 j * av u i j k -/ ring
  --> ⊢ ∑ j ∈ range (ln 1), ∑ i ∈ range (ln 0), lh 1 j * lh 0 i * kin 2 (av u i j) ≤ ∑ x ∈ range (ln 0), ∑ x_1 ∈ range (ln 1), ∑ x_2 ∈ range (ln 2), ∫ (x : Space) in cell lt x x_1 x_2, pd (unit 2) u x ^ 2
  · rw [sum_comm]; refine sle fun i hi=>sle fun j hj=>?_
    --> i : ℕ;  hi : i < ln 0;  j : ℕ;  hj : j < ln 1
    --> ⊢ lh 1 j * lh 0 i * kin 2 (av u i j) ≤ ∑ x ∈ range (ln 2), ∫ (x : Space) in cell lt i j x, pd (unit 2) u x ^ 2
    refine line g hu 2 ![lt 0 i,lt 1 j,lt 2 0] ![lt 0 (i+1),lt 1 (j+1),lt 2 (0+1)] _ (mul_pos (lhp g hj) (lhp g hi)) ?_ (fun k=>cell lt i j k) ?_ _ ?_
    --> ⊢ volume.real (face 2 ![lt 0 i, lt 1 j, lt 2 0] ![lt 0 (i + 1), lt 1 (j + 1), lt 2 (0 + 1)]) = lh 1 j * lh 0 i
    · simp [fv,Fin.succAbove,lh,(g.inc hj).le,(g.inc hi).le,mul_comm]
    --> ⊢ ∀ (i_1 : ℕ), cuboid (Function.update ![lt 0 i, lt 1 j, lt 2 0] 2 (lt (↑2) i_1)) (Function.update ![lt 0 (i + 1), lt 1 (j + 1), lt 2 (0 + 1)] 2 (lt (↑2) (i_1 + 1))) = cell lt i j i_1
    · intro k; unfold cell; /-> k : ℕ  ⊢ cuboid (Function.update ![lt 0 i, lt 1 j, lt 2 0] 2 (lt (↑2) k)) (Function.update … 2 (lt (↑2) (k + 1))) = cuboid ![lt 0 i, lt 1 j, lt 2 k] ![lt 0 (i + 1), lt 1 (j + 1), lt 2 (k + 1)] -/ congr 1 <;> ext b <;> fin_cases b <;> rfl
    --> ⊢ ∀ i_1 < ln ↑2, ∫ (x : Space) in cell lt i j i_1, u x = lh 1 j * lh 0 i * lh (↑2) i_1 * av u i j i_1
    · intro k hk; rw [iav g hi hj hk,vol]; change _=_*lh 2 k*_; /-> k : ℕ;  hk : k < ln ↑2  ⊢ lh 0 i * lh 1 j * lh 2 k * av u i j k = lh 1 j * lh 0 i * lh 2 k * av u i j k -/ ring
end W
end
end

-- Module L2
section
noncomputable section
namespace W
open QM Finset Numerics
variable {u:Space→ℝ} {i j k:ℕ} {x:Space}
lemma poin (g:Grid lt ln) (hu:Test u) (hi:i< ln 0) (hj:j< ln 1) (hk:k< ln 2) : min (la 0 i) (min (la 1 j) (la 2 k))*((∫ x in cell lt i j k,u x^2)-vol i j k*av u i j k^2)≤∫ x in cell lt i j k,gradSq u x := by
  have P (a b:Fin 3→ℝ) (h:∀ k,a k< b k) (E:ℝ) (hE:∀ k,E≤(Real.pi/(b k-a k))^2) : E*((∫ x in cuboid a b,u x^2)-(∫ x in cuboid a b,u x)^2/∏ k,(b k-a k))≤∫ x in cuboid a b,gradSq u x := by
    refine le_trans (le_of_eq ?_) ((expands_cosine_box h hu).le (E:=E) {0} fun m hm=>?_)
    --> ⊢ … = (E * ∫ (x : Space) in cuboid a b, u x ^ 2) - ∑ m ∈ {0}, (E - ∑ k, (↑(m k) * Real.pi / (b k - a k)) ^ 2) * (∫ (x : Space) in cuboid a b, (∏ k, cosineMode (a k) (b k) (m k) (x.ofLp k)) * u x) ^ 2
    · have s (k):=Real.sq_sqrt (sub_pos.2 (h k)).le
      --> s : ∀ (k : Fin 3), √(b k - a k) ^ 2 = b k - a k
      simp [cosineMode,integral_const_mul,mul_pow,←prod_pow,s]; /-> ⊢ … = … - E * ((∏ x, (b x - a x))⁻¹ * (∫ (x : Space) in cuboid a b, u x) ^ 2) -/ ring
    --> m : Fin 3 → ℕ;  hm : m ∉ {0}  ⊢ E ≤ ∑ k, (↑(m k) * Real.pi / (b k - a k)) ^ 2
    · obtain ⟨k,hk⟩:=Function.ne_iff.1 (mt mem_singleton.2 hm)
      --> hk✝ : k✝ < ln 2;  k : Fin 3;  hk : m k ≠ 0 k
      refine (hE k).trans (le_trans ?_ (single_le_sum (fun _ _=>sq_nonneg _) (mem_univ k)))
      --> ⊢ (Real.pi / (b k - a k)) ^ 2 ≤ (↑(m k) * Real.pi / (b k - a k)) ^ 2
      have : (1:ℝ)≤ m k := Nat.one_le_cast.2 (Nat.pos_of_ne_zero hk)
      have z:=sub_pos.2 (h k)
      --> z : 0 < b k - a k
      gcongr; /-> ⊢ Real.pi ≤ ↑(m k) * Real.pi -/ nlinarith [Real.pi_pos]
  have := P ![lt 0 i,lt 1 j,lt 2 k] ![lt 0 (i+1),lt 1 (j+1),lt 2 (k+1)] (all3.2 ⟨g.inc hi,g.inc hj,g.inc hk⟩) (min (la 0 i) (min (la 1 j) (la 2 k))) (all3.2 ⟨min_le_left _ _,min_le_of_right_le (min_le_left _ _),min_le_of_right_le (min_le_right _ _)⟩)
  rw [Fin.prod_univ_three] at this
  have z:=volp g hi hj hk
  --> z : 0 < vol i j k
  rw [show vol i j k*av u i j k^2=(∫ x in cell lt i j k,u x)^2/vol i j k by unfold av; /-> ⊢ vol i j k * (… / vol i j k) ^ 2 = (∫ (x : Space) in cell lt i j k, u x) ^ 2 / vol i j k -/ field_simp]
  --> ⊢ … * (… - (∫ (x : Space) in cell lt i j k, u x) ^ 2 / vol i j k) ≤ …
  exact this
def xi (a i:ℕ) (s:ℝ) := s-(lt a i+lt a (i+1))/2
def LL (i j k:ℕ) (x:Space) := cg 0 i i j k*xi 0 i (x 0)+cg 1 j i j k*xi 1 j (x 1)+cg 2 k i j k*xi 2 k (x 2)
def XX (i j k:ℕ) (x:Space) := xi 0 i (x 0)^2+xi 1 j (x 1)^2+xi 2 k (x 2)^2
lemma maj (n) (hx:x∈cell lt i j k) (h:rmid n i j k≤0.000001 ∨ 0< rlo n i j k) : 1/‖x-R n‖≤1/80000*(1/‖x-R n‖^2)+v0 n i j k-v1 n i j k*(dm n 0 i*xi 0 i (x 0)+dm n 1 j*xi 1 j (x 1)+dm n 2 k*xi 2 k (x 2))+v2 n i j k*XX i j k x := by
  unfold v0 v1 v2; split_ifs with c
  swap
  --> c : ¬1e-6 < rmid n i j k
  --> ⊢ 1 / ‖x - R n‖ ≤ 1 / 80000 * (1 / ‖x - R n‖ ^ 2) + 20000 - 0 * … + 0 * XX i j k x
  · rw [←one_div_pow]; /-> ⊢ 1 / ‖x - R n‖ ≤ 1 / 80000 * (1 / ‖x - R n‖) ^ 2 + 20000 - … + 0 * XX i j k x -/ nlinarith [sq_nonneg (1/‖x-R n‖-40000)]
  --> c : 1e-6 < rmid n i j k
  --> ⊢ 1 / ‖x - R n‖ ≤ 1 / 80000 * (1 / ‖x - R n‖ ^ 2) + 1 / rmid n i j k - 1 / rmid n i j k ^ 3 * … + 1 / (rlo n i j k * rmid n i j k ^ 2) * XX i j k x
  have l0:=h.resolve_left (not_le.2 c)
  --> l0 : 0 < rlo n i j k
  obtain ⟨⟨_,_⟩,⟨_,_⟩,_,_⟩:=mem_cell.1 hx
  --> left✝² : lt 0 i ≤ x.ofLp 0;  right✝² : x.ofLp 0 < lt 0 (i + 1);  left✝¹ : lt 1 j ≤ x.ofLp 1
  --> right✝¹ : x.ofLp 1 < lt 1 (j + 1);  left✝ : lt 2 k ≤ x.ofLp 2;  right✝ : x.ofLp 2 < lt 2 (k + 1)
  have lr:rlo n i j k≤‖x-R n‖ := by
    refine Real.sqrt_le_iff.2 ⟨norm_nonneg _,?_⟩
    --> ⊢ dn n 0 i + dn n 1 j + dn n 2 k ≤ ‖x - R n‖ ^ 2
    rw [nsqR]; /-> ⊢ dn n 0 i + dn n 1 j + dn n 2 k ≤ (x.ofLp 0 - nX n 0) ^ 2 + (x.ofLp 1 - nX n 1) ^ 2 + (x.ofLp 2 - nX n 2) ^ 2 -/ refine add_le_add (add_le_add ?_ ?_) ?_ <;> apply near_le <;> linarith
  let M:Space:= !₂[(lt 0 i+lt 0 (i+1))/2,(lt 1 j+lt 1 (j+1))/2,(lt 2 k+lt 2 (k+1))/2]
  have e1:rmid n i j k=‖M-R n‖ := by rw [←Real.sqrt_sq (norm_nonneg _),nsqR]; /-> ⊢ rmid n i j k = √((M.ofLp 0 - nX n 0) ^ 2 + (M.ofLp 1 - nX n 1) ^ 2 + (M.ofLp 2 - nX n 2) ^ 2) -/ rfl
  have e2:‖x-M‖^2=XX i j k x := nsq _ _
  have tr:(‖x-R n‖-rmid n i j k)^2≤XX i j k x := by
    rw [e1,←e2,sq_le_sq]; /-> ⊢ |‖x - R n‖ - ‖M - R n‖| ≤ |‖x - M‖| -/ simpa using abs_norm_sub_norm_le (x-R n) (M-R n)
  have e:dm n 0 i*xi 0 i (x 0)+dm n 1 j*xi 1 j (x 1)+dm n 2 k*xi 2 k (x 2)=(‖x-R n‖^2-rmid n i j k^2-XX i j k x)/2 := by
    rw [nsqR,rmid,Real.sq_sqrt (by positivity)]; simp only [XX,xi,dm]; ring
  rw [e]
  --> ⊢ 1 / ‖x - R n‖ ≤ … - 1 / rmid n i j k ^ 3 * ((‖x - R n‖ ^ 2 - rmid n i j k ^ 2 - XX i j k x) / 2) + …
  have p0:0< rmid n i j k := by linarith
  clear * - p0 tr lr l0
  generalize rmid n i j k=p at *; generalize rlo n i j k=l at *; generalize ‖x-R n‖=r at *; generalize XX i j k x=X at *
  --> p : ℝ;  p0 : 0 < p;  l : ℝ;  l0 : 0 < l;  r : ℝ;  lr : l ≤ r;  X : ℝ;  tr : (r - p) ^ 2 ≤ X
  --> ⊢ 1 / r ≤ 1 / 80000 * (1 / r ^ 2) + 1 / p - 1 / p ^ 3 * ((r ^ 2 - p ^ 2 - X) / 2) + 1 / (l * p ^ 2) * X
  have r0:=l0.trans_le lr
  --> r0 : 0 < r
  have X0:=(sq_nonneg _).trans tr
  --> X0 : 0 ≤ X
  have a:1/(r*p^2)*X≤1/(l*p^2)*X := by gcongr
  have b:1/p-1/p^3*((r^2-p^2-X)/2)+1/(r*p^2)*X-1/r=(X-(r-p)^2)*((r+2*p)/(2*r*p^3)) := by field_simp; /-> ⊢ r * (p ^ 2 * 2 - (r ^ 2 - p ^ 2 - X)) + p * X * 2 - p ^ 3 * 2 = (X - (r - p) ^ 2) * (r + p * 2) -/ ring
  have c:0≤(X-(r-p)^2)*((r+2*p)/(2*r*p^3)) := mul_nonneg (sub_nonneg.2 tr) (by positivity)
  have d:0≤1/r^2 := by positivity
  linarith
lemma moms (g:Grid lt ln) (hi:i< ln 0) (hj:j< ln 1) (hk:k< ln 2) (A B C D:ℝ) : ∫ x in cell lt i j k,(A+B*LL i j k x+C*XX i j k x+D*LL i j k x^2)=vol i j k*(A+C*(lh 0 i^2+lh 1 j^2+lh 2 k^2)/12+D*((cg 0 i i j k*lh 0 i)^2+(cg 1 j i j k*lh 1 j)^2+(cg 2 k i j k*lh 2 k)^2)/12) := by
  have o {a i} (h:lt a i< lt a (i+1)) : (∫ s in Set.Ico (lt a i) (lt a (i+1)),xi a i s^0)=lh a i ∧ (∫ s in Set.Ico (lt a i) (lt a (i+1)),xi a i s^1)=0 ∧ (∫ s in Set.Ico (lt a i) (lt a (i+1)),xi a i s^2)=lh a i^3/12 := by
    refine ⟨(ipoly h 1 0 0 0 0 ?_).trans ?_,(ipoly h 0 1 0 0 0 ?_).trans ?_,(ipoly h 0 0 1 0 0 ?_).trans ?_⟩ <;> simp [xi,lh]
  unfold LL XX
  --> ⊢ ∫ (x : Space) in cell lt i j k, A + B * (cg 0 i i j k * xi 0 i (x.ofLp 0) + cg 1 j i j k * xi 1 j (x.ofLp 1) + cg 2 k i j k * xi 2 k (x.ofLp 2)) + C * (xi 0 i (x.ofLp 0) ^ 2 + xi 1 j (x.ofLp 1) ^ 2 + xi 2 k (x.ofLp 2) ^ 2) + D * (cg 0 i i j k * xi 0 i (x.ofLp 0) + cg 1 j i j k * xi 1 j (x.ofLp 1) + cg 2 k i j k * xi 2 k (x.ofLp 2)) ^ 2 = …
  generalize cg 0 i i j k=a; generalize cg 1 j i j k=b; generalize cg 2 k i j k=c
  --> a b c : ℝ
  --> ⊢ ∫ (x : Space) in cell lt i j k, A + B * (a * xi 0 i (x.ofLp 0) + b * xi 1 j (x.ofLp 1) + c * xi 2 k (x.ofLp 2)) + … + D * (a * xi 0 i (x.ofLp 0) + b * xi 1 j (x.ofLp 1) + c * xi 2 k (x.ofLp 2)) ^ 2 = vol i j k * (… + D * ((a * lh 0 i) ^ 2 + (b * lh 1 j) ^ 2 + (c * lh 2 k) ^ 2) / 12)
  have H (w:Fin 10→ℝ) (p q r:Fin 10→ℕ) := integral_finsetSum (μ:=volume.restrict (cell lt i j k)) univ (f:=fun l (x:Space)=>w l*(xi 0 i (x 0)^p l*xi 1 j (x 1)^q l*xi 2 k (x 2)^r l)) (fun _ _=>by unfold xi; /-> w : Fin 10 → ℝ;  p q r : Fin 10 → ℕ;  x✝¹ : Fin 10;  x✝ : x✝¹ ∈ univ  ⊢ Integrable (fun x => w x✝¹ * ((x.ofLp 0 - (lt 0 i + lt 0 (i + 1)) / 2) ^ p x✝¹ * (x.ofLp 1 - (lt 1 j + lt 1 (j + 1)) / 2) ^ q x✝¹ * (x.ofLp 2 - (lt 2 k + lt 2 (k + 1)) / 2) ^ r x✝¹)) (volume.restrict (cell lt i j k)) -/ ic)
  --> H : ∀ (w : Fin 10 → ℝ) (p q r : Fin 10 → ℕ), ∫ (a : Space) in cell lt i j k, ∑ i_1, w i_1 * (xi 0 i (a.ofLp 0) ^ p i_1 * xi 1 j (a.ofLp 1) ^ q i_1 * xi 2 k (a.ofLp 2) ^ r i_1) = ∑ i_1, ∫ (a : Space) in cell lt i j k, w i_1 * (xi 0 i (a.ofLp 0) ^ p i_1 * xi 1 j (a.ofLp 1) ^ q i_1 * xi 2 k (a.ofLp 2) ^ r i_1)
  have P (p q r:ℕ):=iprod (t:=lt) (i:=i) (j:=j) (k:=k) (xi 0 i ·^p) (xi 1 j ·^q) (xi 2 k ·^r)
  --> P : ∀ (p q r : ℕ), ∫ (x : Space) in cell lt i j k, xi 0 i (x.ofLp 0) ^ p * xi 1 j (x.ofLp 1) ^ q * xi 2 k (x.ofLp 2) ^ r = ((∫ (s : ℝ) in Set.Ico (lt 0 i) (lt 0 (i + 1)), xi 0 i s ^ p) * ∫ (s : ℝ) in Set.Ico (lt 1 j) (lt 1 (j + 1)), xi 1 j s ^ q) * ∫ (s : ℝ) in Set.Ico (lt 2 k) (lt 2 (k + 1)), xi 2 k s ^ r
  simp only [integral_const_mul,P] at H
  --> H : ∀ (w : Fin 10 → ℝ) (p q r : Fin 10 → ℕ), ∫ (a : Space) in cell lt i j k, ∑ x, w x * (xi 0 i (a.ofLp 0) ^ p x * xi 1 j (a.ofLp 1) ^ q x * xi 2 k (a.ofLp 2) ^ r x) = ∑ x, w x * (((∫ (s : ℝ) in Set.Ico (lt 0 i) (lt 0 (i + 1)), xi 0 i s ^ p x) * ∫ (s : ℝ) in Set.Ico (lt 1 j) (lt 1 (j + 1)), xi 1 j s ^ q x) * ∫ (s : ℝ) in Set.Ico (lt 2 k) (lt 2 (k + 1)), xi 2 k s ^ r x)
  have H:=H ![A,B*a,B*b,B*c,C+D*a^2,C+D*b^2,C+D*c^2,2*D*a*b,2*D*a*c,2*D*b*c] ![0,1,0,0,2,0,0,1,1,0] ![0,0,1,0,0,2,0,1,0,1] ![0,0,0,1,0,0,2,0,1,1]
  simp only [Fin.sum_univ_succ,Fin.sum_univ_zero,Matrix.cons_val_zero,Matrix.cons_val_succ,o (g.inc hi),o (g.inc hj),o (g.inc hk)] at H
  refine Eq.trans ?_ (H.trans (by unfold vol; ring))
  congr 1; ext x; /-> x : Space  ⊢ (long) -/ ring
def US := step lt ln fun i j k=>UU (lab i j k)
@[fun_prop] lemma sUS : Slow US := slow_step _
def WW (x:Space) := US x-VN x-lev+∑ n∈range 4,nZ n/80000*(1/‖x-R n‖^2)
@[fun_prop] lemma wWW : Weight WW := by unfold WW; fun_prop
lemma insd (h:x∈cell lt i j k) (r:x∈region) : wl 0 i+wl 1 j+wl 2 k<1 := by
  obtain ⟨⟨_,_⟩,⟨_,_⟩,_,_⟩:=mem_cell.1 h
  --> left✝² : lt 0 i ≤ x.ofLp 0;  right✝² : x.ofLp 0 < lt 0 (i + 1);  left✝¹ : lt 1 j ≤ x.ofLp 1
  --> right✝¹ : x.ofLp 1 < lt 1 (j + 1);  left✝ : lt 2 k ≤ x.ofLp 2;  right✝ : x.ofLp 2 < lt 2 (k + 1)
  refine lt_of_le_of_lt ?_ (reg.1 r)
  --> ⊢ wl 0 i + wl 1 j + wl 2 k ≤ x.ofLp 0 ^ 2 / ax 0 ^ 2 + x.ofLp 1 ^ 2 / ax 1 ^ 2 + x.ofLp 2 ^ 2 / ax 2 ^ 2
  unfold wl; /-> ⊢ near (lt 0 i) (lt 0 (i + 1)) / ax 0 ^ 2 + near (lt 1 j) (lt 1 (j + 1)) / ax 1 ^ 2 + near (lt 2 k) (lt 2 (k + 1)) / ax 2 ^ 2 ≤ … -/ gcongr <;> apply near_le <;> linarith
lemma ptw {w c L q D Q d:ℝ} (u m:ℝ) (h:c+L-q≤ w) (a:-D≤L) (b:0≤ q) (e:q≤Q) (d0:0< d) : -(d+D+5*Q-c)*u^2+2*(d+D+5*Q)*m*u+(-(d+D+5*Q)*m^2+m^2*L-5/4*m^2*q-m^2/d*L^2)≤ w*u^2 := by
  have : 0≤ d*(u-m)^2+2*(u-m)*m*L+m^2/d*L^2 := by
    field_simp; /-> ⊢ 0 * d ≤ d * (u - m) * (d * (u - m) + m * 2 * L) + m ^ 2 * L ^ 2 -/ linarith [sq_nonneg (d*(u-m)+m*L)]
  linarith [mul_le_mul_of_nonneg_right h (sq_nonneg u),mul_le_mul_of_nonneg_right a (sq_nonneg (u-m)),mul_le_mul_of_nonneg_right e (sq_nonneg (u-m)),mul_nonneg b (sq_nonneg (m/2-2*(u-m)))]
set_option maxHeartbeats 1000000 in
lemma cellb (F:LN.Facts) (hu:Test u) (z:∀ x∉region,u x=0) (hi:i< ln 0) (hj:j< ln 1) (hk:k< ln 2) : vol i j k*cw i j k*av u i j k^2≤ eps 0*(∫ x in cell lt i j k,gradSq u x)+∫ x in cell lt i j k,WW x*u x^2 := by
  obtain ⟨g,e,H,-⟩:=F
  --> g : ∀ a < 3, lt a 0 ≤ -ax a ∧ ax a ≤ lt a (ln a) ∧ ∀ i < ln a + 1, lt a i < lt a (i + 1)
  --> e : 0 < eps 0 ∧ eps 0 < 0.4
  --> H : ∀ i < ln 0, ∀ j < ln 1, ∀ k < ln 2, 1 ≤ wl 0 i + wl 1 j + wl 2 k ∨ 0 < cd i j k ∧ ∀ n < 4, rmid n i j k ≤ 1e-6 ∨ 0 < rlo n i j k
  unfold cw; split_ifs with c
  swap
  --> c : ¬wl 0 i + wl 1 j + wl 2 k < 1  ⊢ vol i j k * 300000 * av u i j k ^ 2 ≤ …
  · have z (x) (h:x∈cell lt i j k):=z x fun r=>c (insd h r)
    --> z : ∀ x ∈ cell lt i j k, u x = 0
    rw [av,setIntegral_eq_zero_of_forall_eq_zero z,setIntegral_eq_zero_of_forall_eq_zero (f:=fun x=>WW x*u x^2) (fun x h=>by simp [z x h])]
    --> ⊢ vol i j k * 300000 * (0 / vol i j k) ^ 2 ≤ (eps 0 * ∫ (x : Space) in cell lt i j k, gradSq u x) + 0
    have : 0≤∫ x in cell lt i j k,gradSq u x := integral_nonneg fun x=>by unfold gradSq; /-> x : Space  ⊢ 0 x ≤ ∑ k, pd (unit k) u x ^ 2 -/ positivity
    simpa using mul_nonneg e.1.le this
  --> c : wl 0 i + wl 1 j + wl 2 k < 1
  --> ⊢ vol i j k * (cc i j k - 5 / 48 * cq i j k * (lh 0 i ^ 2 + lh 1 j ^ 2 + lh 2 k ^ 2) - ((cg 0 i i j k * lh 0 i) ^ 2 + (cg 1 j i j k * lh 1 j) ^ 2 + (cg 2 k i j k * lh 2 k) ^ 2) / 12 / cd i j k) * av u i j k ^ 2 ≤ …
  obtain ⟨d0,H⟩:=(H i hi j hj k hk).resolve_left (not_le.2 c)
  --> d0 : 0 < cd i j k;  H : ∀ n < 4, rmid n i j k ≤ 1e-6 ∨ 0 < rlo n i j k
  have cu:=hu.smooth.continuous
  --> cu : Continuous u
  have P:=mul_le_mul_of_nonneg_left (poin g hu hi hj hk) e.1.le
  --> P : eps 0 * (min (la 0 i) (min (la 1 j) (la 2 k)) * ((∫ (x : Space) in cell lt i j k, u x ^ 2) - vol i j k * av u i j k ^ 2)) ≤ eps 0 * ∫ (x : Space) in cell lt i j k, gradSq u x
  let E:=eps 0*min (la 0 i) (min (la 1 j) (la 2 k))
  let m:=av u i j k
  have q0:0≤ cq i j k := sum_nonneg fun n _=>mul_nonneg (nZ0 n) (by unfold v2 rlo; /-> n : ℕ;  x✝ : n ∈ range 4  ⊢ 0 ≤ if 1e-6 < rmid n i j k then 1 / (√(dn n 0 i + dn n 1 j + dn n 2 k) * rmid n i j k ^ 2) else 0 -/ positivity)
  have cL:Continuous (LL i j k) := by unfold LL xi; /-> ⊢ Continuous fun x => cg 0 i i j k * (x.ofLp 0 - (lt 0 i + lt 0 (i + 1)) / 2) + cg 1 j i j k * (x.ofLp 1 - (lt 1 j + lt 1 (j + 1)) / 2) + cg 2 k i j k * (x.ofLp 2 - (lt 2 k + lt 2 (k + 1)) / 2) -/ fun_prop
  have cX:Continuous (XX i j k) := by unfold XX xi; /-> ⊢ Continuous fun x => (x.ofLp 0 - (lt 0 i + lt 0 (i + 1)) / 2) ^ 2 + (x.ofLp 1 - (lt 1 j + lt 1 (j + 1)) / 2) ^ 2 + (x.ofLp 2 - (lt 2 k + lt 2 (k + 1)) / 2) ^ 2 -/ fun_prop
  have : ∫ x in cell lt i j k,((-E)*u x^2+2*(E+cc i j k)*m*u x+(-(E+cc i j k)*m^2+m^2*LL i j k x+(-5/4*m^2*cq i j k)*XX i j k x+(-m^2/cd i j k)*LL i j k x^2))≤∫ x in cell lt i j k,WW x*u x^2 := by
    refine setIntegral_mono_on (by ic) (Integrable.integrableOn (by fun_prop)) mcell fun x hx=>?_
    --> x : Space;  hx : x ∈ cell lt i j k  ⊢ … ≤ WW x * u x ^ 2
    have b {a i} {s:ℝ} (h:lt a i≤ s ∧ s< lt a (i+1)) (c:ℝ) : -(|c| *(lh a i/2))≤ c*xi a i s ∧ xi a i s^2≤(lh a i/2)^2 := by
      have : |xi a i s|≤ lh a i/2 := by unfold xi lh; rw [abs_le]; /-> ⊢ -((lt a (i + 1) - lt a i) / 2) ≤ s - (lt a i + lt a (i + 1)) / 2 ∧ s - (lt a i + lt a (i + 1)) / 2 ≤ (lt a (i + 1) - lt a i) / 2 -/ constructor <;> linarith [h.1,h.2]
      exact ⟨neg_le_of_abs_le (by rw [abs_mul]; gcongr),sq_le_sq' (abs_le.1 this).1 (abs_le.1 this).2⟩
    obtain ⟨x0,x1,x2⟩:=mem_cell.1 hx
    --> x0 : lt 0 i ≤ x.ofLp 0 ∧ x.ofLp 0 < lt 0 (i + 1);  x1 : lt 1 j ≤ x.ofLp 1 ∧ x.ofLp 1 < lt 1 (j + 1)
    --> x2 : lt 2 k ≤ x.ofLp 2 ∧ x.ofLp 2 < lt 2 (k + 1)
    have b0:=b x0 (cg 0 i i j k); have b1:=b x1 (cg 1 j i j k); have b2:=b x2 (cg 2 k i j k)
    --> b0 : -(|cg 0 i i j k| * (lh 0 i / 2)) ≤ cg 0 i i j k * xi 0 i (x.ofLp 0) ∧ xi 0 i (x.ofLp 0) ^ 2 ≤ (lh 0 i / 2) ^ 2
    --> b1 : -(|cg 1 j i j k| * (lh 1 j / 2)) ≤ cg 1 j i j k * xi 1 j (x.ofLp 1) ∧ xi 1 j (x.ofLp 1) ^ 2 ≤ (lh 1 j / 2) ^ 2
    --> b2 : -(|cg 2 k i j k| * (lh 2 k / 2)) ≤ cg 2 k i j k * xi 2 k (x.ofLp 2) ∧ xi 2 k (x.ofLp 2) ^ 2 ≤ (lh 2 k / 2) ^ 2
    have w:cc i j k+LL i j k x-cq i j k*XX i j k x≤WW x := by
      have := sle fun n hn=>mul_le_mul_of_nonneg_left (maj n hx (H n hn)) (nZ0 n)
      --> this : ∑ i ∈ range 4, nZ i * (1 / ‖x - R i‖) ≤ ∑ i_1 ∈ range 4, nZ i_1 * (1 / 80000 * (1 / ‖x - R i_1‖ ^ 2) + v0 i_1 i j k - v1 i_1 i j k * (dm i_1 0 i * xi 0 i (x.ofLp 0) + dm i_1 1 j * xi 1 j (x.ofLp 1) + dm i_1 2 k * xi 2 k (x.ofLp 2)) + v2 i_1 i j k * XX i j k x)
      simp only [WW,US,Grid.val g hi hj hk hx,cc,LL,cq,cg,VN,sum_range_succ,sum_range_zero] at this ⊢
      linear_combination this
    have := ptw (D:=(|cg 0 i i j k| *lh 0 i+|cg 1 j i j k| *lh 1 j+|cg 2 k i j k| *lh 2 k)/2) (u x) m w (by unfold LL; linarith only [b0.1,b1.1,b2.1]) (by unfold XX; positivity) (mul_le_mul_of_nonneg_left (show XX i j k x≤(lh 0 i^2+lh 1 j^2+lh 2 k^2)/4 by unfold XX; linarith only [b0.2,b1.2,b2.2]) q0) d0
    simp only [E]
    --> ⊢ -(eps 0 * min (la 0 i) (min (la 1 j) (la 2 k))) * u x ^ 2 + 2 * (eps 0 * min (la 0 i) (min (la 1 j) (la 2 k)) + cc i j k) * m * u x + (-(eps 0 * min (la 0 i) (min (la 1 j) (la 2 k)) + cc i j k) * m ^ 2 + m ^ 2 * LL i j k x + … + -m ^ 2 / cd i j k * LL i j k x ^ 2) ≤ WW x * u x ^ 2
    linear_combination this+(u x-m)^2*cd.eq_1 i j k
  rw [integral_add (by ic) (by ic),moms g hi hj hk,integral_add (by ic) (by ic),integral_const_mul,integral_const_mul,iav (u:=u) g hi hj hk] at this
  --> this : (-E * ∫ (a : Space) in cell lt i j k, u a ^ 2) + 2 * (E + cc i j k) * m * (vol i j k * av u i j k) + vol i j k * (-(E + cc i j k) * m ^ 2 + -5 / 4 * m ^ 2 * cq i j k * (lh 0 i ^ 2 + lh 1 j ^ 2 + lh 2 k ^ 2) / 12 + -m ^ 2 / cd i j k * ((cg 0 i i j k * lh 0 i) ^ 2 + (cg 1 j i j k * lh 1 j) ^ 2 + (cg 2 k i j k * lh 2 k) ^ 2) / 12) ≤ …
  simp only [E,m] at this
  --> this : (-(eps 0 * min (la 0 i) (min (la 1 j) (la 2 k))) * …) + 2 * (eps 0 * min (la 0 i) (min (la 1 j) (la 2 k)) + cc i j k) * av u i j k * (vol i j k * av u i j k) + vol i j k * (-(eps 0 * min (la 0 i) (min (la 1 j) (la 2 k)) + cc i j k) * av u i j k ^ 2 + -5 / 4 * av u i j k ^ 2 * cq i j k * … / 12 + -av u i j k ^ 2 / cd i j k * … / 12) ≤ …
  linear_combination this+P
def ob (a:ℕ) := step lt ln fun i j k=>orb2 a i j k/vol i j k
def oc (a:ℕ) := region.indicator (ob a)
lemma body (F:LN.Facts) (hu:Test u) (z:∀ x∉region,u x=0) : lev*(∫ x,u x^2)≤(∫ x,gradSq u x)/2+(∫ x,(US x-VN x)*u x^2)+∑ a∈range 3,(∫ x,oc a x*u x)*(∫ x,oc a x*u x) := by
  have g:Grid lt ln:=F.1
  have d:=disc F (av u)
  --> d : 0 ≤ (th * KT (av u) + S3 ln fun i j k => vol i j k * cw i j k * av u i j k ^ 2) + ∑ a ∈ range 3, (S3 ln fun i j k => orb2 a i j k * av u i j k) ^ 2
  have t0:0≤ th := by unfold th; linarith [F.2.1.2]
  have k:=mul_le_mul_of_nonneg_left (KTle g hu) t0
  --> k : th * KT (av u) ≤ th * S3 ln fun i j k => ∫ (x : Space) in cell lt i j k, gradSq u x
  have c : S3 ln (fun i j k=>vol i j k*cw i j k*av u i j k^2)≤ eps 0*S3 ln (fun i j k=>∫ x in cell lt i j k,gradSq u x)+∫ x,WW x*u x^2 := by
    rw [g.split (by fun_prop) (by simp +contextual [z])]
    --> ⊢ … ≤ … + S3 ln fun i j k => ∫ (x : Space) in cell lt i j k, WW x * u x ^ 2
    refine (S3le fun i hi j hj k hk=>cellb F hu z hi hj hk).trans ?_
    --> ⊢ (S3 ln fun i j k => (eps 0 * …) + …) ≤ (eps 0 * S3 ln fun i j k => ∫ (x : Space) in cell lt i j k, gradSq u x) + S3 ln fun i j k => ∫ (x : Space) in cell lt i j k, WW x * u x ^ 2
    simp only [S3,sum_add_distrib,mul_sum,le_refl]
  have s : S3 ln (fun i j k=>∫ x in cell lt i j k,gradSq u x)≤∫ x,gradSq u x := by
    rw [←g.cut (by fun_prop)]; /-> ⊢ ∫ (x : Space) in cuboid (fun k => lt (↑k) 0) fun k => lt (↑k) (ln ↑k), gradSq u x ≤ ∫ (x : Space), gradSq u x -/ exact setIntegral_le_integral (by fun_prop) (.of_forall fun x=>by unfold gradSq; positivity)
  have o (a) : ∫ x,oc a x*u x=S3 ln (fun i j k=>orb2 a i j k*av u i j k) := by
    have (x:Space) : oc a x*u x=ob a x*u x := by by_cases h:x∈region <;> simp [oc,h,z]
    simp only [this,ob]; rw [g.istep (by fun_prop) z]; /-> ⊢ (S3 ln fun i j k => orb2 a i j k / vol i j k * ∫ (x : Space) in cell lt i j k, u x) = … -/ exact S3eq fun _ _ _ _ _ _=>by unfold av; /-> x✝⁴ : x✝⁵ < ln 0;  x✝² : x✝³ < ln 1;  x✝ : x✝¹ < ln 2  ⊢ orb2 a x✝⁵ x✝³ x✝¹ / vol x✝⁵ x✝³ x✝¹ * ∫ (x : Space) in cell lt x✝⁵ x✝³ x✝¹, u x = orb2 a x✝⁵ x✝³ x✝¹ * ((∫ (x : Space) in cell lt x✝⁵ x✝³ x✝¹, u x) / vol x✝⁵ x✝³ x✝¹) -/ ring
  have w : ∫ x,WW x*u x^2=(∫ x,(US x-VN x)*u x^2)-lev*(∫ x,u x^2)+∑ n∈range 4,nZ n/80000*∫ x,1/‖x-R n‖^2*u x^2 := by
    simp only [WW,add_mul,sub_mul _ lev,sum_mul,mul_assoc]
    --> ⊢ ∫ (x : Space), (US x - VN x) * u x ^ 2 - lev * u x ^ 2 + ∑ x_1 ∈ range 4, nZ x_1 / 80000 * (1 / ‖x - R x_1‖ ^ 2 * u x ^ 2) = …
    rw [integral_add (by fun_prop) (by fun_prop),integral_sub (by fun_prop) (by fun_prop),integral_finsetSum _ (fun _ _=>by fun_prop)]
    --> ⊢ ((∫ (a : Space), (US a - VN a) * u a ^ 2) - ∫ (a : Space), lev * u a ^ 2) + ∑ i ∈ range 4, ∫ (a : Space), nZ i / 80000 * (1 / ‖a - R i‖ ^ 2 * u a ^ 2) = …
    simp only [integral_const_mul]
  have h:=sle (n:=4) fun n _=>mul_le_mul_of_nonneg_left (hardy hu (R n)) (div_nonneg (nZ0 n) (show (0:ℝ)≤80000 by norm_num))
  --> h : ∑ i ∈ range 4, nZ i / 80000 * ∫ (x : Space), 1 / ‖x - R i‖ ^ 2 * u x ^ 2 ≤ ∑ i ∈ range 4, nZ i / 80000 * (4 * ∫ (x : Space), gradSq u x)
  rw [←sum_mul,show ∑ n∈range 4,nZ n/80000=11/80000 by norm_num [sum_range_succ,nZ]] at h
  --> h : … ≤ 11 / 80000 * (4 * ∫ (x : Space), gradSq u x)
  simp only [o,←sq]; unfold th at *; /-> d : 0 ≤ ((0.49945 - eps 0) * KT (av u) + …) + …;  t0 : 0 ≤ 0.49945 - eps 0;  k : (0.49945 - eps 0) * KT (av u) ≤ (0.49945 - eps 0) * …  ⊢ lev * ∫ (x : Space), u x ^ 2 ≤ … + ∑ x ∈ range 3, (S3 ln fun i j k => orb2 x i j k * av u i j k) ^ 2 -/ linarith
end W
end
end

-- Module UN
def UN.Facts : Prop :=
  (∀ «a» : ℕ, «a» < (3 : ℕ) → (((Numerics.«ut» «a» (0 : ℕ)) ≤ (-(Numerics.«ax» «a»))) ∧ (((Numerics.«ax» «a») ≤ (Numerics.«ut» «a» (Numerics.«un» «a»))) ∧ (∀ «i» : ℕ, «i» < ((Numerics.«un» «a») + (1 : ℕ)) → ((Numerics.«ut» «a» «i») < (Numerics.«ut» «a» («i» + (1 : ℕ)))))))) … (the rest restates the numerics in Lean)
section

end

-- Module U1
section
noncomputable section
namespace W
open QM Finset Numerics
variable {i j k:ℕ} {x:Space}
def pv (a i:ℕ) := if i=0 then ut a 0-1 else ut a (i-1)
def hat (a i:ℕ) (s:ℝ) := max 0 (min ((s-pv a i)/(ut a i-pv a i)) ((ut a (i+1)-s)/(ut a (i+1)-ut a i)))
def lin (a i p:ℕ) (s:ℝ) := 1/2+sl a i p*(s-(ut a i+ut a (i+1))/2)
lemma gaps (g:Grid ut un) {a} (ha:a<3) (h:i< un a+1) : 0< ut a i-pv a i ∧ 0< ut a (i+1)-ut a i := by
  refine ⟨?_,sub_pos.2 ((g a ha).2.2 i h)⟩
  --> ⊢ 0 < ut a i - pv a i
  cases i with
  --> h : 0 < un a + 1  ⊢ 0 < ut a 0 - pv a 0
  | zero => simp [pv]
  --> h : i + 1 < un a + 1  ⊢ 0 < ut a (i + 1) - pv a (i + 1)
  | succ i => simpa [pv] using g.inc (show i< un a by omega)
lemma hat0 (g:Grid ut un) {a} (ha:a<3) (h:i< un a+1) {s} (H:s≤ pv a i ∨ ut a (i+1)≤ s) : hat a i s=0 := by
  obtain ⟨p,q⟩:=gaps g ha h
  --> p : 0 < ut a i - pv a i;  q : 0 < ut a (i + 1) - ut a i
  exact max_eq_left (min_le_iff.2 (H.imp (fun h=>div_nonpos_of_nonpos_of_nonneg (by linarith) p.le) (fun h=>div_nonpos_of_nonpos_of_nonneg (by linarith) q.le)))
lemma hats (g:Grid ut un) {a} (ha:a<3) (h:i< un a) {s} (H:ut a i≤ s ∧ s< ut a (i+1)) (c:ℕ→ℝ) : ∑ l∈range (un a+1),hat a l s*c l=lin a i 0 s*c i+lin a i 1 s*c (i+1) := by
  obtain ⟨p,q⟩:=gaps (i:=i) g ha (by omega)
  --> p : 0 < ut a i - pv a i;  q : 0 < ut a (i + 1) - ut a i
  obtain ⟨-,r⟩:=gaps (i:=i+1) g ha (by omega)
  --> r : 0 < ut a (i + 1 + 1) - ut a (i + 1)
  obtain ⟨H1,H2⟩:=H
  --> H1 : ut a i ≤ s;  H2 : s < ut a (i + 1)
  rw [sum_eq_add_of_mem i (i+1) (mem_range.2 (by omega)) (mem_range.2 (by omega)) (by omega)]
  --> ⊢ hat a i s * c i + hat a (i + 1) s * c (i + 1) = lin a i 0 s * c i + lin a i 1 s * c (i + 1)
  · congr 2
    --> ⊢ hat a i s = lin a i 0 s
    · rw [hat,min_eq_right (((div_le_one q).2 (by linarith)).trans ((one_le_div p).2 (by linarith))),max_eq_right (div_nonneg (by linarith) q.le)]
      --> ⊢ (ut a (i + 1) - s) / (ut a (i + 1) - ut a i) = lin a i 0 s
      simp [lin,sl]; field_simp; /-> ⊢ (ut a (i + 1) - s) * 2 = ut a (i + 1) - ut a i + -(s * 2 - (ut a i + ut a (i + 1))) -/ ring
    --> ⊢ hat a (i + 1) s = lin a i 1 s
    · rw [hat,show pv a (i+1)=ut a i by simp [pv],min_eq_left (((div_le_one q).2 (by linarith)).trans ((one_le_div r).2 (by linarith))),max_eq_right (div_nonneg (by linarith) q.le)]
      --> ⊢ (s - ut a i) / (ut a (i + 1) - ut a i) = lin a i 1 s
      simp [lin,sl]; field_simp; /-> ⊢ (s - ut a i) * 2 = ut a (i + 1) - ut a i + (s * 2 - (ut a i + ut a (i + 1))) -/ ring
  --> ⊢ ∀ c_1 ∈ range (un a + 1), c_1 ≠ i ∧ c_1 ≠ i + 1 → hat a c_1 s * c c_1 = 0
  · intro l hl ne
    --> l : ℕ;  hl : l ∈ range (un a + 1);  ne : l ≠ i ∧ l ≠ i + 1  ⊢ hat a l s * c l = 0
    rw [mem_range] at hl
    --> hl : l < un a + 1
    rw [hat0 g ha hl,zero_mul]
    --> ⊢ s ≤ pv a l ∨ ut a (l + 1) ≤ s
    by_cases c:l< i
    --> c : l < i
    · right; /-> ⊢ ut a (l + 1) ≤ s -/ linarith [g.mono a (l+1) i c (by omega) ha]
    --> c : ¬l < i
    · left; rw [pv,if_neg (by omega)]; /-> ⊢ s ≤ ut a (l - 1) -/ linarith [g.mono a (i+1) (l-1) (by omega) (by omega) ha]
def itp (c:ℕ→T) (x:Space) := S3 (un ·+1) fun i j k=>hat 0 i (x 0)*(hat 1 j (x 1)*(hat 2 k (x 2)*c i j k))
def loc (c:ℕ→T) (i j k:ℕ) (f g h:ℕ→ℝ→ℝ) (x:Space) := ∑ p∈range 8,c (i+p/4) (j+p/2%2) (k+p%2)*(f (p/4) (x 0)*g (p/2%2) (x 1)*h (p%2) (x 2))
lemma itpv (g:Grid ut un) (hi:i< un 0) (hj:j< un 1) (hk:k< un 2) (h:x∈cell ut i j k) (c) : itp c x=loc c i j k (lin 0 i) (lin 1 j) (lin 2 k) x := by
  obtain ⟨p,q,r⟩:=mem_cell.1 h
  --> p : ut 0 i ≤ x.ofLp 0 ∧ x.ofLp 0 < ut 0 (i + 1);  q : ut 1 j ≤ x.ofLp 1 ∧ x.ofLp 1 < ut 1 (j + 1)
  --> r : ut 2 k ≤ x.ofLp 2 ∧ x.ofLp 2 < ut 2 (k + 1)
  simp only [itp,S3,←mul_sum]
  --> ⊢ ∑ x_1 ∈ range (un 0 + 1), hat 0 x_1 (x.ofLp 0) * ∑ i ∈ range (un 1 + 1), hat 1 i (x.ofLp 1) * ∑ i_1 ∈ range (un 2 + 1), hat 2 i_1 (x.ofLp 2) * c x_1 i i_1 = …
  simp only [hats g (by omega) hi p,hats g (by omega) hj q,hats g (by omega) hk r]
  simp [loc,sum_range_succ]; ring
lemma itp0 (g:Grid ut un) (a) (h:x∉region) : itp (C0 a) x=0 := by
  refine (S3eq (d:=fun _ _ _=>0) fun i hi j hj k hk=>?_).trans (by simp [S3])
  --> i : ℕ;  hi : i < un 0 + 1;  j : ℕ;  hj : j < un 1 + 1;  k : ℕ;  hk : k < un 2 + 1
  --> ⊢ hat 0 i (x.ofLp 0) * (hat 1 j (x.ofLp 1) * (hat 2 k (x.ofLp 2) * C0 a i j k)) = 0
  by_contra H
  --> H : ¬hat 0 i (x.ofLp 0) * (hat 1 j (x.ofLp 1) * (hat 2 k (x.ofLp 2) * C0 a i j k)) = 0  ⊢ False
  simp only [mul_eq_zero,not_or] at H
  --> H : ¬hat 0 i (x.ofLp 0) = 0 ∧ ¬hat 1 j (x.ofLp 1) = 0 ∧ ¬hat 2 k (x.ofLp 2) = 0 ∧ ¬C0 a i j k = 0
  have b {a i s} (hi:i< un a+1) (h:hat a i s≠0) (ha:a<3) : s^2/ax a^2≤ uw a i := by
    have := mt (hat0 g ha hi) h
    --> this : ¬(s ≤ pv a i ∨ ut a (i + 1) ≤ s)
    simp only [not_or,not_le] at this
    --> this : pv a i < s ∧ s < ut a (i + 1)
    refine div_le_div_of_nonneg_right ?_ (sq_nonneg _)
    --> ⊢ s ^ 2 ≤ max (-if i = 0 then ut a 0 - 1 else ut a (i - 1)) (ut a (i + 1)) ^ 2
    rw [max_comm]; /-> ⊢ s ^ 2 ≤ max (ut a (i + 1)) (-if i = 0 then ut a 0 - 1 else ut a (i - 1)) ^ 2 -/ exact le_far this.2.le (neg_le_neg this.1.le)
  refine H.2.2.2 (if_neg fun c=>h (reg.2 ?_))
  --> c : uw 0 i + uw 1 j + uw 2 k < 1
  --> ⊢ x.ofLp 0 ^ 2 / ax 0 ^ 2 + x.ofLp 1 ^ 2 / ax 1 ^ 2 + x.ofLp 2 ^ 2 / ax 2 ^ 2 < 1
  linarith [b hi H.1 (by omega),b hj H.2.1 (by omega),b hk H.2.2.1 (by omega)]
lemma rnorm (h:x∈region) : ‖x‖≤5.3 := by
  have := nsq x 0
  --> this : ‖x - 0‖ ^ 2 = (x.ofLp 0 - WithLp.ofLp 0 0) ^ 2 + (x.ofLp 1 - WithLp.ofLp 0 1) ^ 2 + (x.ofLp 2 - WithLp.ofLp 0 2) ^ 2
  rw [reg] at h; norm_num [ax] at h this
  --> h : x.ofLp 0 ^ 2 / (169 / 100) + x.ofLp 1 ^ 2 / (2809 / 100) + x.ofLp 2 ^ 2 / (16 / 25) < 1
  --> this : ‖x‖ ^ 2 = x.ofLp 0 ^ 2 + x.ofLp 1 ^ 2 + x.ofLp 2 ^ 2
  nlinarith [sq_nonneg (x 0),sq_nonneg (x 2)]
lemma bump : ∃ b:Space→ℝ,Test b ∧ ∀ x∈region,b x=1 := by
  let b:ContDiffBump (0:Space):=⟨5.3,6,by norm_num,by norm_num⟩
  exact ⟨b,⟨b.contDiff,b.hasCompactSupport⟩,fun x h=>b.one_of_mem_closedBall (mem_closedBall_zero_iff.2 (rnorm h))⟩
lemma tr0 (g:Grid ut un) (a) : Trial (itp (C0 a)) := by
  obtain ⟨b,hb,e⟩:=bump
  --> b : Space → ℝ;  hb : Test b;  e : ∀ x ∈ region, b x = 1
  have t:Tempered (itp (C0 a)) := by unfold itp S3 hat; fun_prop
  convert hb.trial.mul_tempered t using 1
  --> ⊢ itp (C0 a) = fun x => b x * itp (C0 a) x
  ext x; /-> x : Space  ⊢ itp (C0 a) x = b x * itp (C0 a) x -/ by_cases h:x∈region <;> simp [e,h,itp0 g]
def ph (a:ℕ) := itp (C1 a)
lemma phc : ph=combine 3 (fun a=>itp (C0 a)) GU := by
  ext a x; simp only [ph,combine,itp,C1,sum_range_succ,sum_range_zero,zero_add]
  --> a : ℕ;  x : Space  ⊢ (long)
  simp only [S3,mul_sum,←sum_add_distrib]; exact seq fun _ _=>seq fun _ _=>seq fun _ _=>by ring
lemma ph0 (g:Grid ut un) (a) (h:x∉region) : ph a x=0 := by simp [phc,combine,itp0 g _ h]
def bf (w a i p:ℕ) (s:ℝ) := if w<3 then lin a i p s else sl a i p
def wt (w a i:ℕ) (s:ℝ) := (s-(ut a i+ut a (i+1))/2)^(if w<3 then w else 0)
@[fun_prop] lemma cbf (w a i p) : Continuous (bf w a i p) := by unfold bf lin; /-> ⊢ Continuous fun s => if w < 3 then 1 / 2 + sl a i p * (s - (ut a i + ut a (i + 1)) / 2) else sl a i p -/ split_ifs <;> fun_prop
@[fun_prop] lemma cwt (w a i) : Continuous (wt w a i) := by unfold wt; /-> ⊢ Continuous fun s => (s - (ut a i + ut a (i + 1)) / 2) ^ if w < 3 then w else 0 -/ fun_prop
lemma iMM {a} (h:ut a i< ut a (i+1)) (w p q) : ∫ s in Set.Ico (ut a i) (ut a (i+1)),bf w a i p s*bf w a i q s*wt w a i s=MM w a i p q := by
  rcases w with _|_|_|w
  --> ⊢ ∫ (s : ℝ) in Set.Ico (ut a i) (ut a (i + 1)), bf 0 a i p s * bf 0 a i q s * wt 0 a i s = MM 0 a i p q
  · refine (ipoly h (1/4) ((sl a i p+sl a i q)/2) (sl a i p*sl a i q) 0 0 fun s=>?_).trans ?_ <;> simp [bf,wt,lin,MM] <;> ring
  --> ⊢ ∫ (s : ℝ) in Set.Ico (ut a i) (ut a (i + 1)), bf (0 + 1) a i p s * bf (0 + 1) a i q s * wt (0 + 1) a i s = MM (0 + 1) a i p q
  · refine (ipoly h 0 (1/4) ((sl a i p+sl a i q)/2) (sl a i p*sl a i q) 0 fun s=>?_).trans ?_ <;> simp [bf,wt,lin,MM] <;> ring
  --> ⊢ ∫ (s : ℝ) in Set.Ico (ut a i) (ut a (i + 1)), bf (0 + 1 + 1) a i p s * bf (0 + 1 + 1) a i q s * wt (0 + 1 + 1) a i s = MM (0 + 1 + 1) a i p q
  · refine (ipoly h 0 0 (1/4) ((sl a i p+sl a i q)/2) (sl a i p*sl a i q) fun s=>?_).trans ?_ <;> simp [bf,wt,lin,MM] <;> ring
  --> ⊢ ∫ (s : ℝ) in Set.Ico (ut a i) (ut a (i + 1)), bf (w + 1 + 1 + 1) a i p s * bf (w + 1 + 1 + 1) a i q s * wt (w + 1 + 1 + 1) a i s = MM (w + 1 + 1 + 1) a i p q
  · have : ¬w+1+1+1<3 := by omega
    refine (ipoly h (sl a i p*sl a i q) 0 0 0 0 fun s=>?_).trans ?_ <;> simp [bf,wt,MM,this]
def pr (c d:ℕ→T) (u v w i j k:ℕ) (x:Space) := loc c i j k (bf u 0 i) (bf v 1 j) (bf w 2 k) x*loc d i j k (bf u 0 i) (bf v 1 j) (bf w 2 k) x*(wt u 0 i (x 0)*wt v 1 j (x 1)*wt w 2 k (x 2))
@[fun_prop] lemma cpr (c d u v w i j k) : Continuous (pr c d u v w i j k) := by unfold pr loc; /-> ⊢ Continuous fun x => ((∑ p ∈ range 8, c (i + p / 4) (j + p / 2 % 2) (k + p % 2) * (bf u 0 i (p / 4) (x.ofLp 0) * bf v 1 j (p / 2 % 2) (x.ofLp 1) * bf w 2 k (p % 2) (x.ofLp 2))) * ∑ p ∈ range 8, d (i + p / 4) (j + p / 2 % 2) (k + p % 2) * (bf u 0 i (p / 4) (x.ofLp 0) * bf v 1 j (p / 2 % 2) (x.ofLp 1) * bf w 2 k (p % 2) (x.ofLp 2))) * (wt u 0 i (x.ofLp 0) * wt v 1 j (x.ofLp 1) * wt w 2 k (x.ofLp 2)) -/ fun_prop
lemma ipr (g:Grid ut un) (hi:i< un 0) (hj:j< un 1) (hk:k< un 2) (c d u v w) : ∫ x in cell ut i j k,pr c d u v w i j k x=∑ p∈range 8,∑ q∈range 8,c (i+p/4) (j+p/2%2) (k+p%2)*d (i+q/4) (j+q/2%2) (k+q%2)*(MM u 0 i (p/4) (q/4)*MM v 1 j (p/2%2) (q/2%2)*MM w 2 k (p%2) (q%2)) := by
  simp only [pr,loc,sum_mul_sum]; simp only [sum_mul]
  rw [integral_finsetSum _ fun _ _=>by ic]; refine seq fun p _=>?_
  --> p : ℕ;  x✝ : p < 8  ⊢ (long)
  rw [integral_finsetSum _ fun _ _=>by ic]; refine seq fun q _=>?_
  --> q : ℕ;  x✝ : q < 8
  --> ⊢ ∫ (a : Space) in cell ut i j k, … * (bf u 0 i (p / 4) (a.ofLp 0) * bf v 1 j (p / 2 % 2) (a.ofLp 1) * bf w 2 k (p % 2) (a.ofLp 2)) * (… * (bf u 0 i (q / 4) (a.ofLp 0) * bf v 1 j (q / 2 % 2) (a.ofLp 1) * bf w 2 k (q % 2) (a.ofLp 2))) * (wt u 0 i (a.ofLp 0) * wt v 1 j (a.ofLp 1) * wt w 2 k (a.ofLp 2)) = c (i + p / 4) (j + p / 2 % 2) (k + p % 2) * d (i + q / 4) (j + q / 2 % 2) (k + q % 2) * …
  rw [←iMM (g.inc hi),←iMM (g.inc hj),←iMM (g.inc hk),←iprod,←integral_const_mul]
  --> ⊢ … = ∫ (a : Space) in cell ut i j k, … * (bf u 0 i (p / 4) (a.ofLp 0) * bf u 0 i (q / 4) (a.ofLp 0) * wt u 0 i (a.ofLp 0) * (bf v 1 j (p / 2 % 2) (a.ofLp 1) * bf v 1 j (q / 2 % 2) (a.ofLp 1) * wt v 1 j (a.ofLp 1)) * (bf w 2 k (p % 2) (a.ofLp 2) * bf w 2 k (q % 2) (a.ofLp 2) * wt w 2 k (a.ofLp 2)))
  congr 1; ext x; ring
lemma iov (g:Grid ut un) (hi:i< un 0) (hj:j< un 1) (hk:k< un 2) (c d) : ∫ x in cell ut i j k,itp c x*itp d x=∫ x in cell ut i j k,pr c d 0 0 0 i j k x := setIntegral_congr_fun mcell fun x h=>by simp [itpv g hi hj hk h,pr,loc,bf,wt]
lemma ims (g:Grid ut un) (hi:i< un 0) (hj:j< un 1) (hk:k< un 2) (a) : ∫ x in cell ut i j k,ph a x*ph a x=ms a i j k := (iov g hi hj hk _ _).trans (ipr g hi hj hk ..)
lemma orbs (F:UN.Facts) : Orbitals 3 ph := by
  have g:Grid ut un:=F.1
  have t:=tr0 g
  --> t : ∀ (a : ℕ), Trial (itp (C0 a))
  rw [phc]
  --> ⊢ Orbitals 3 (combine 3 (fun a => itp (C0 a)) GU)
  refine orbitals_of_gramSchmidt (fun p _=>t p) SS II GW (fun p _ q _=>?_) (fun j _ i _=>by rw [GW]) (fun i p=>by rw [GU]) F.2.1
  --> p : ℕ;  x✝¹ : p < 3;  q : ℕ;  x✝ : q < 3  ⊢ ∫ (y : Space), itp (C0 p) y * itp (C0 q) y = SS p q
  rw [g.split ((t p).mul_tempered (t q).tempered).integrable fun x h=>by simp [itp0 g _ h]]
  --> ⊢ (S3 un fun i j k => ∫ (x : Space) in cell ut i j k, itp (C0 p) x * itp (C0 q) x) = SS p q
  exact S3eq fun i hi j hj k hk=>(iov g hi hj hk _ _).trans (ipr g hi hj hk ..)
lemma pdloc (c) (b:Fin 3) : pd (unit b) (loc c i j k (lin 0 i) (lin 1 j) (lin 2 k)) x=loc c i j k (bf (if b=0 then 3 else 0) 0 i) (bf (if b=1 then 3 else 0) 1 j) (bf (if b=2 then 3 else 0) 2 k) x := by
  apply pd_of_line (by unfold loc lin; /-> ⊢ DifferentiableAt ℝ (fun x => ∑ p ∈ range 8, c (i + p / 4) (j + p / 2 % 2) (k + p % 2) * ((1 / 2 + sl 0 i (p / 4) * (x.ofLp 0 - (ut 0 i + ut 0 (i + 1)) / 2)) * (1 / 2 + sl 1 j (p / 2 % 2) * (x.ofLp 1 - (ut 1 j + ut 1 (j + 1)) / 2)) * (1 / 2 + sl 2 k (p % 2) * (x.ofLp 2 - (ut 2 k + ut 2 (k + 1)) / 2)))) x -/ fun_prop)
  --> ⊢ HasDerivAt (fun t => loc c i j k (lin 0 i) (lin 1 j) (lin 2 k) (x + t • unit b)) (loc c i j k (bf (if b = 0 then 3 else 0) 0 i) (bf (if b = 1 then 3 else 0) 1 j) (bf (if b = 2 then 3 else 0) 2 k) x) 0
  have A (f:ℝ→ℝ) (d) (h:∀ t,f t=f 0+t*d) : HasDerivAt f d 0 := by
    rw [funext h]; /-> ⊢ HasDerivAt (fun x => f 0 + x * d) d 0 -/ exact (hasDerivAt_mul_const d).const_add _
  refine A _ _ fun t=>?_
  --> t : ℝ
  --> ⊢ … = loc c i j k (lin 0 i) (lin 1 j) (lin 2 k) (x + 0 • unit b) + t * loc c i j k (bf (if b = 0 then 3 else 0) 0 i) (bf (if b = 1 then 3 else 0) 1 j) (bf (if b = 2 then 3 else 0) 2 k) x
  simp only [loc,mul_sum,←sum_add_distrib]; refine seq fun p _=>?_
  --> p : ℕ;  x✝ : p < 8  ⊢ (long)
  fin_cases b <;> simp [unit,bf,lin] <;> ring
lemma aecell : ∀ᵐ x:Space,x∈cell ut i j k→cell ut i j k∈nhds x := by
  have A (a:Fin 3) (s:ℝ) : ∀ᵐ x:Space,x a≠s := (PiLp.volume_preserving_ofLp (Fin 3)).quasiMeasurePreserving.ae (Measure.ae_eval_ne (fun _=>volume) a s)
  filter_upwards [ae_all_iff.2 fun a=>A a (![ut 0 i,ut 1 j,ut 2 k] a)] with x h H
  --> x : Space;  h : ∀ (i_1 : Fin 3), x.ofLp i_1 ≠ ![ut 0 i, ut 1 j, ut 2 k] i_1;  H : x ∈ cell ut i j k
  refine Filter.eventually_all.2 fun a=>?_
  --> a : Fin 3
  --> ⊢ ∀ᶠ (x : Space) in nhds x, x.ofLp a ∈ Set.Ico (![ut 0 i, ut 1 j, ut 2 k] a) (![ut 0 (i + 1), ut 1 (j + 1), ut 2 (k + 1)] a)
  exact (show Continuous fun x:Space=>x a by fun_prop).continuousAt.eventually (Ico_mem_nhds (lt_of_le_of_ne (H a).1 (h a).symm) (H a).2)
lemma oneup (g:Grid ut un) (a) (t:Trial (ph a)) : form₁ (fun y=>-VN y) (ph a) (ph a)≤ e1 a := by
  have I:Integrable fun x=>∑ k,pd (unit k) (ph a) x*pd (unit k) (ph a) x/2+ -VN x*(ph a x*ph a x) := by fun_prop
  rw [form₁,←setIntegral_eq_integral_of_ae_compl_eq_zero (s:=cuboid (fun k=>ut k 0) (fun k=>ut k (un k))),g.cut I]
  swap
  --> ⊢ ∀ᵐ (x : Space), (x ∉ cuboid (fun k => ut (↑k) 0) fun k => ut (↑k) (un ↑k)) → ∑ k, pd (unit k) (ph a) x * pd (unit k) (ph a) x / 2 + -VN x * (ph a x * ph a x) = 0
  · have A (a:Fin 3) (s:ℝ) : ∀ᵐ x:Space,x a≠s := (PiLp.volume_preserving_ofLp (Fin 3)).quasiMeasurePreserving.ae (Measure.ae_eval_ne (fun _=>volume) a s)
    filter_upwards [ae_all_iff.2 fun a=>A a (ut a (un a))] with x h H
    --> x : Space;  h : ∀ (i : Fin 3), x.ofLp i ≠ ut (↑i) (un ↑i)
    --> H : x ∉ cuboid (fun k => ut (↑k) 0) fun k => ut (↑k) (un ↑k)
    obtain ⟨b,hb⟩:=not_forall.1 H
    --> b : Fin 3;  hb : x.ofLp b ∉ Set.Ico ((fun k => ut (↑k) 0) b) ((fun k => ut (↑k) (un ↑k)) b)
    have n:x b∉Set.Icc (ut b 0) (ut b (un b)) := fun c=>hb ⟨c.1,lt_of_le_of_ne c.2 (h b)⟩
    have : ph a=ᶠ[nhds x] fun _=>0 := by
      filter_upwards [(show Continuous fun x:Space=>x b by fun_prop).continuousAt.eventually (isClosed_Icc.isOpen_compl.eventually_mem n)] with y hy
      --> y : Space;  hy : y.ofLp b ∈ (Set.Icc (ut (↑b) 0) (ut (↑b) (un ↑b)))ᶜ  ⊢ ph a y = 0
      exact ph0 g a fun r=>hy ⟨(g.big r b).1,(g.big r b).2.le⟩
    --> this : ph a =ᶠ[nhds x] fun x => 0
    simp [pd,this.fderiv_eq,this.eq_of_nhds]
  --> ⊢ (S3 un fun i j k => ∫ (x : Space) in cell ut i j k, ∑ k, pd (unit k) (ph a) x * pd (unit k) (ph a) x / 2 + -VN x * (ph a x * ph a x)) ≤ e1 a
  refine S3le fun i hi j hj k hk=>?_
  --> i : ℕ;  hi : i < un 0;  j : ℕ;  hj : j < un 1;  k : ℕ;  hk : k < un 2
  --> ⊢ … ≤ (QQ a 3 0 0 i j k + QQ a 0 3 0 i j k + QQ a 0 0 3 i j k) / 2 + a0 i j k * ms a i j k + a1 0 i i j k * QQ a 1 0 0 i j k + a1 1 j i j k * QQ a 0 1 0 i j k + a1 2 k i j k * QQ a 0 0 1 i j k + a2 i j k * (QQ a 2 0 0 i j k + QQ a 0 2 0 i j k + QQ a 0 0 2 i j k)
  have q (u v w) : QQ a u v w i j k=∫ x in cell ut i j k,pr (C1 a) (C1 a) u v w i j k x := (ipr g hi hj hk ..).symm
  have ad {f g:Space→ℝ} (p:Continuous f) (q:Continuous g) : (∫ x in cell ut i j k,f x)+(∫ x in cell ut i j k,g x)=∫ x in cell ut i j k,f x+g x := (integral_add (icub p) (icub q)).symm
  simp (disch:=fun_prop) only [ms,q,←integral_const_mul,←integral_div,ad]
  refine integral_mono_ae I.integrableOn (by ic) ((ae_restrict_iff' mcell).2 ?_)
  filter_upwards [aecell (i:=i) (j:=j) (k:=k),ae_all_iff.2 fun n=>volume.ae_ne (R n)] with x h ne hx
  --> x : Space;  h : x ∈ cell ut i j k → cell ut i j k ∈ nhds x;  ne : ∀ (i : ℕ), x ≠ R i
  --> hx : x ∈ cell ut i j k
  --> ⊢ … ≤ (pr (C1 a) (C1 a) 3 0 0 i j k x + pr (C1 a) (C1 a) 0 3 0 i j k x + pr (C1 a) (C1 a) 0 0 3 i j k x) / 2 + a0 i j k * pr (C1 a) (C1 a) 0 0 0 i j k x + a1 0 i i j k * pr (C1 a) (C1 a) 1 0 0 i j k x + a1 1 j i j k * pr (C1 a) (C1 a) 0 1 0 i j k x + a1 2 k i j k * pr (C1 a) (C1 a) 0 0 1 i j k x + a2 i j k * (pr (C1 a) (C1 a) 2 0 0 i j k x + pr (C1 a) (C1 a) 0 2 0 i j k x + pr (C1 a) (C1 a) 0 0 2 i j k x)
  have e:ph a=ᶠ[nhds x] loc (C1 a) i j k (lin 0 i) (lin 1 j) (lin 2 k) := Filter.mem_of_superset (h hx) fun y hy=>itpv g hi hj hk hy _
  have d (v) : pd v (ph a) x=pd v (loc (C1 a) i j k (lin 0 i) (lin 1 j) (lin 2 k)) x := by simp only [pd,e.fderiv_eq]
  have v (n) : (3*tg n i j k-tg n i j k^3*‖x-R n‖^2)/2≤1/‖x-R n‖ := by
    have r:0<‖x-R n‖ := norm_pos_iff.2 (sub_ne_zero.2 (ne n))
    have t:0≤ tg n i j k := Real.sqrt_nonneg _
    have : 0≤(tg n i j k*‖x-R n‖-1)^2*(tg n i j k*‖x-R n‖+2) := by positivity
    rw [le_div_iff₀ r]; /-> ⊢ (3 * tg n i j k - tg n i j k ^ 3 * ‖x - R n‖ ^ 2) / 2 * ‖x - R n‖ ≤ 1 -/ linarith
  have := mul_le_mul_of_nonneg_right (sle (n:=4) fun n _=>mul_le_mul_of_nonneg_left (v n) (nZ0 n)) (sq_nonneg (ph a x))
  --> this : (∑ i_1 ∈ range 4, nZ i_1 * ((3 * tg i_1 i j k - tg i_1 i j k ^ 3 * ‖x - R i_1‖ ^ 2) / 2)) * ph a x ^ 2 ≤ (∑ i ∈ range 4, nZ i * (1 / ‖x - R i‖)) * ph a x ^ 2
  have b : bf 0=lin ∧ bf 1=lin ∧ bf 2=lin := ⟨rfl,rfl,rfl⟩
  simp only [nsqR,sum_range_succ,sum_range_zero,e.eq_of_nhds,d,pdloc,Fin.sum_univ_three,VN,a0,a1,a2,um,pr,wt,Fin.reduceEq,Nat.reduceLT,↓reduceIte,b] at this ⊢
  linear_combination this
lemma phsup (F:UN.Facts) {a} (ha:a<3) (x) : ph a x*ph a x≤ usup a^2 := by
  have g:Grid ut un:=F.1
  by_cases h:x∈region
  swap
  --> h : x ∉ region
  · simp [ph0 g a h,sq_nonneg]
  --> h : x ∈ region
  obtain ⟨i,hi,j,hj,k,hk,hx⟩:=g.ex h
  --> i : ℕ;  hi : i < un 0;  j : ℕ;  hj : j < un 1;  k : ℕ;  hk : k < un 2;  hx : x ∈ cell ut i j k
  have c (s:ℝ) : itp (fun _ _ _=>s) x=s := by
    have l (a i s) : lin a i 1 s=1-lin a i 0 s := by simp [lin,sl]; /-> ⊢ 2⁻¹ + (ut a (i + 1) - ut a i)⁻¹ * (s - (ut a i + ut a (i + 1)) / 2) = 1 - (2⁻¹ + -1 / (ut a (i + 1) - ut a i) * (s - (ut a i + ut a (i + 1)) / 2)) -/ ring
    simp [itpv g hi hj hk hx,loc,sum_range_succ,l]; ring
  --> c : ∀ (s : ℝ), itp (fun x x_1 x_2 => s) x = s
  have m {c d:ℕ→T} (h:∀ i< un 0+1,∀ j< un 1+1,∀ k< un 2+1,c i j k≤ d i j k) : itp c x≤ itp d x := S3le fun i hi j hj k hk=>by
    --> hi✝ : i✝ < un 0;  hj✝ : j✝ < un 1;  hk✝ : k✝ < un 2;  hx : x ∈ cell ut i✝ j✝ k✝;  c d : ℕ → T
    --> h : ∀ i < un 0 + 1, ∀ j < un 1 + 1, ∀ k < un 2 + 1, c i j k ≤ d i j k;  hi : i < un 0 + 1
    --> hj : j < un 1 + 1;  hk : k < un 2 + 1
    --> ⊢ hat 0 i (x.ofLp 0) * (hat 1 j (x.ofLp 1) * (hat 2 k (x.ofLp 2) * c i j k)) ≤ hat 0 i (x.ofLp 0) * (hat 1 j (x.ofLp 1) * (hat 2 k (x.ofLp 2) * d i j k))
    iterate 3 refine mul_le_mul_of_nonneg_left ?_ (le_max_left _ _)
    --> ⊢ c i j k ≤ d i j k
    exact h i hi j hj k hk
  have H:=F.2.2.2.2.1 a ha
  --> H : ∀ i < un 0 + 1, ∀ j < un 1 + 1, ∀ k < un 2 + 1, |C1 a i j k| ≤ usup a
  rw [←sq]
  --> ⊢ ph a x ^ 2 ≤ usup a ^ 2
  exact sq_le_sq' ((c _).ge.trans (m fun i hi j hj k hk=>(abs_le.1 (H i hi j hj k hk)).1)) ((m fun i hi j hj k hk=>(abs_le.1 (H i hi j hj k hk)).2).trans (c _).le)
end W
end
end

-- Module L3
section
noncomputable section
namespace W
open QM Finset Numerics
lemma mreg : MeasurableSet region := measurableSet_lt (by fun_prop) measurable_const
@[fun_prop] lemma roc (a) : Rapid (oc a) := by
  obtain ⟨b,hb,e⟩:=bump
  --> b : Space → ℝ;  hb : Test b;  e : ∀ x ∈ region, b x = 1
  have t:Slow (oc a) := (slow_step _).indicator mreg
  convert hb.trial.rapid.mul_slow t using 1
  --> ⊢ oc a = fun x => b x * oc a x
  ext x; /-> x : Space  ⊢ oc a x = b x * oc a x -/ by_cases h:x∈region <;> simp [e,h,oc]
lemma noc (g:Grid lt ln) : lows≤3*lev-∑ a∈range 3,∫ x,oc a x^2 := by
  refine sub_le_sub_left (sle fun a _=>?_) _
  --> a : ℕ;  x✝ : a < 3
  --> ⊢ ∫ (x : Space), oc a x ^ 2 ≤ ∑ i ∈ range (ln 0), ∑ j ∈ range (ln 1), ∑ k ∈ range (ln 2), orb2 a i j k ^ 2 / (lh 0 i * lh 1 j * lh 2 k)
  rw [g.split (by fun_prop) (by simp +contextual [oc])]
  --> ⊢ (S3 ln fun i j k => ∫ (x : Space) in cell lt i j k, oc a x ^ 2) ≤ …
  refine S3le fun i hi j hj k hk=>?_
  --> i : ℕ;  hi : i < ln 0;  j : ℕ;  hj : j < ln 1;  k : ℕ;  hk : k < ln 2
  --> ⊢ ∫ (x : Space) in cell lt i j k, oc a x ^ 2 ≤ orb2 a i j k ^ 2 / (lh 0 i * lh 1 j * lh 2 k)
  refine (setIntegral_mono_on (g:=fun _=>(orb2 a i j k/vol i j k)^2*1*1) (Integrable.integrableOn (by fun_prop)) (by ic) mcell fun x hx=>?_).trans (le_of_eq ?_)
  --> x : Space;  hx : x ∈ cell lt i j k  ⊢ oc a x ^ 2 ≤ (orb2 a i j k / vol i j k) ^ 2 * 1 * 1
  · by_cases h:x∈region <;> simp [oc,h,ob,g.val hi hj hk hx,sq_nonneg]
  --> ⊢ ∫ (x : Space) in cell lt i j k, (orb2 a i j k / vol i j k) ^ 2 * 1 * 1 ∂volume = …
  rw [iprod (fun _=>(orb2 a i j k/vol i j k)^2) (fun _=>1) (fun _=>1)]
  --> ⊢ ((∫ (s : ℝ) in Set.Ico (lt 0 i) (lt 0 (i + 1)), (orb2 a i j k / vol i j k) ^ 2) * ∫ (s : ℝ) in Set.Ico (lt 1 j) (lt 1 (j + 1)), 1) * ∫ (s : ℝ) in Set.Ico (lt 2 k) (lt 2 (k + 1)), 1 = …
  have p:=lhp g hi; have q:=lhp g hj; have r:=lhp g hk
  --> p : 0 < lh 0 i;  q : 0 < lh 1 j;  r : 0 < lh 2 k
  simp [←lh.eq_1,p.le,q.le,r.le,vol]; /-> ⊢ lh 0 i * (orb2 a i j k / (lh 0 i * lh 1 j * lh 2 k)) ^ 2 * lh 1 j * lh 2 k = … -/ field_simp
lemma ons (F:LN.Facts) (x:Config 6) (r:∀ i,x i∈region) (d:∀ i j,i≠j→x i≠x j) : ∑ i,US (x i)≤∑ i,∑ j∈Iio i,1/‖x i-x j‖ := by
  obtain ⟨g,-,-,B,P,-⟩:=F
  --> g : ∀ a < 3, lt a 0 ≤ -ax a ∧ ax a ≤ lt a (ln a) ∧ ∀ i < ln a + 1, lt a i < lt a (i + 1)
  --> B : ∀ i < ln 0, ∀ j < ln 1, ∀ k < ln 2, 1 ≤ wl 0 i + wl 1 j + wl 2 k ∨ lab i j k < nc ∧ ∀ a < 3, blo (lab i j k) a ≤ lt a (if a = 0 then i else if a = 1 then j else k) ∧ lt a ((if a = 0 then i else if a = 1 then j else k) + 1) ≤ bhi (lab i j k) a
  --> P : ∀ c < nc, ∀ d < c + 1, ∑ a ∈ range 16, ft c a * ft d a + fv c + fv d ≤ 1 / √(far c d 0 + far c d 1 + far c d 2)
  have (l:Fin 6) : ∃ c< nc,US (x l)=UU c ∧ ∀ a:Fin 3,blo c a≤ x l a ∧ x l a≤ bhi c a := by
    obtain ⟨i,hi,j,hj,k,hk,hx⟩:=Grid.ex g (r l)
    --> i : ℕ;  hi : i < ln 0;  j : ℕ;  hj : j < ln 1;  k : ℕ;  hk : k < ln 2;  hx : x l ∈ cell lt i j k
    obtain ⟨p,q⟩:=(B i hi j hj k hk).resolve_left (not_le.2 (insd hx (r l)))
    --> p : lab i j k < nc
    --> q : ∀ a < 3, blo (lab i j k) a ≤ lt a (if a = 0 then i else if a = 1 then j else k) ∧ lt a ((if a = 0 then i else if a = 1 then j else k) + 1) ≤ bhi (lab i j k) a
    refine ⟨_,p,Grid.val g hi hj hk hx _,fun a=>?_⟩
    --> a : Fin 3  ⊢ blo (lab i j k) ↑a ≤ (x l).ofLp a ∧ (x l).ofLp a ≤ bhi (lab i j k) ↑a
    have s:=q a a.2; have t:=hx a
    --> s : blo (lab i j k) ↑a ≤ lt (↑a) (if ↑a = 0 then i else if ↑a = 1 then j else k) ∧ lt (↑a) ((if ↑a = 0 then i else if ↑a = 1 then j else k) + 1) ≤ bhi (lab i j k) ↑a
    --> t : (x l).ofLp a ∈ Set.Ico (![lt 0 i, lt 1 j, lt 2 k] a) (![lt 0 (i + 1), lt 1 (j + 1), lt 2 (k + 1)] a)
    fin_cases a <;> exact ⟨s.1.trans t.1,t.2.le.trans s.2⟩
  choose c hc e b using this
  --> c : Fin 6 → ℕ;  hc : ∀ (l : Fin 6), c l < nc;  e : ∀ (l : Fin 6), US (x l) = UU (c l)
  --> b : ∀ (l : Fin 6) (a : Fin 3), blo (c l) ↑a ≤ (x l).ofLp a ∧ (x l).ofLp a ≤ bhi (c l) ↑a
  have p (i j) (h:i≠j) : ∑ a∈range 16,ft (c i) a*ft (c j) a+fv (c i)+fv (c j)≤1/‖x i-x j‖ := by
    wlog o:c j≤ c i generalizing i j
    --> this : ∀ (i j : Fin 6), i ≠ j → c j ≤ c i → ∑ a ∈ range 16, ft (c i) a * ft (c j) a + fv (c i) + fv (c j) ≤ 1 / ‖x i - x j‖
    --> o : ¬c j ≤ c i
    · have := this j i h.symm (by omega)
      --> this : ∑ a ∈ range 16, ft (c j) a * ft (c i) a + fv (c j) + fv (c i) ≤ 1 / ‖x j - x i‖
      rw [norm_sub_rev]; simp only [mul_comm (ft (c i) _)]; /-> ⊢ ∑ x ∈ range 16, ft (c j) x * ft (c i) x + fv (c i) + fv (c j) ≤ 1 / ‖x j - x i‖ -/ linarith
    --> o : c j ≤ c i
    refine (P _ (hc i) (c j) (by omega)).trans (one_div_le_one_div_of_le (norm_pos_iff.2 (sub_ne_zero.2 (d i j h))) (Real.le_sqrt_of_sq_le ?_))
    --> ⊢ ‖x i - x j‖ ^ 2 ≤ far (c i) (c j) 0 + far (c i) (c j) 1 + far (c i) (c j) 2
    have f (a:Fin 3) : (x i a-x j a)^2≤Numerics.far (c i) (c j) a := le_far (by linarith [(b i a).2,(b j a).1]) (by linarith [(b i a).1,(b j a).2])
    rw [nsq]; /-> ⊢ ((x i).ofLp 0 - (x j).ofLp 0) ^ 2 + ((x i).ofLp 1 - (x j).ofLp 1) ^ 2 + ((x i).ofLp 2 - (x j).ofLp 2) ^ 2 ≤ … -/ exact add_le_add (add_le_add (f 0) (f 1)) (f 2)
  refine le_trans ?_ (sum_le_sum fun i _=>sum_le_sum fun j h=>p i j (mem_Iio.1 h).ne')
  --> ⊢ ∑ i, US (x i) ≤ ∑ i, ∑ i_1 < i, (∑ a ∈ range 16, ft (c i) a * ft (c i_1) a + fv (c i) + fv (c i_1))
  have s (f:Fin 6→ℝ) (i) : ∑ j∈Iio i,f j=∑ j,if j< i then f j else 0 := by rw [←sum_filter]; congr 1; ext; /-> ⊢ a✝ ∈ Iio i ↔ a✝ ∈ {a | a < i} -/ simp
  have A (f:Fin 6→ℝ) : -(∑ i,f i^2)/2≤∑ i,∑ j∈Iio i,f i*f j := by
    simp only [s,Fin.sum_univ_six,Fin.reduceLT,↓reduceIte]; /-> ⊢ -(f 0 ^ 2 + f 1 ^ 2 + f 2 ^ 2 + f 3 ^ 2 + f 4 ^ 2 + f 5 ^ 2) / 2 ≤ 0 + 0 + 0 + 0 + 0 + 0 + (f 1 * f 0 + 0 + 0 + 0 + 0 + 0) + (f 2 * f 0 + f 2 * f 1 + 0 + 0 + 0 + 0) + (f 3 * f 0 + f 3 * f 1 + f 3 * f 2 + 0 + 0 + 0) + (f 4 * f 0 + f 4 * f 1 + f 4 * f 2 + f 4 * f 3 + 0 + 0) + (f 5 * f 0 + f 5 * f 1 + f 5 * f 2 + f 5 * f 3 + f 5 * f 4 + 0) -/ linarith [sq_nonneg (f 0+f 1+f 2+f 3+f 4+f 5)]
  have A:=sle (n:=16) fun a _=>A fun i=>ft (c i) a
  --> A : ∑ i ∈ range 16, (-∑ i_1, ft (c i_1) i ^ 2) / 2 ≤ ∑ i ∈ range 16, ∑ i_1, ∑ j < i_1, ft (c i_1) i * ft (c j) i
  simp only [←sum_div,sum_neg_distrib,sum_comm (s:=range 16)] at A
  --> A : (-∑ y, ∑ x ∈ range 16, ft (c y) x ^ 2) / 2 ≤ ∑ x, ∑ y < x, ∑ x_1 ∈ range 16, ft (c x) x_1 * ft (c y) x_1
  simp only [e,UU,s,Fin.sum_univ_six,Fin.reduceLT,↓reduceIte] at A ⊢
  linarith
lemma lower (F:LN.Facts) : AtLeast ((molecule 6 3 nuclei).confine region) (2*lows+enuc) := by
  rintro ψ t ⟨p,z⟩
  --> ψ : (Fin 6 → Space) → ℝ;  t : Test ψ;  p : (molecule 6 3 nuclei).Allowed ψ
  --> z : ∀ (x : Fin 6 → Space), ψ x ≠ 0 → ∀ (i : Fin 6), x i ∈ region
  --> ⊢ (2 * lows + enuc) * ∫ (x : Fin 6 → Space), ψ x ^ 2 ≤ ((molecule 6 3 nuclei).confine region).energy ψ
  have r:=t.trial.rapid
  --> r : Rapid ψ
  have w:Weight fun x=>US x-VN x := by fun_prop
  have A (i:Fin 6) := Slice.Lifts.le (((Slice.one i).lifts_sq r).const_mul lev) ((((lifts_gradSq t i (w:=fun _=>1) (by fun_prop)).div_const 2).add ((Slice.one i).lifts_mean r w)).add (Slice.Lifts.sum (range 3) fun a _=>(Slice.one i).lifts_overlaps r (roc a).weight (roc a).weight)) fun x=>by
    --> i : Fin 6;  x : Config 6
    --> ⊢ lev * ∫ (y : Space), (fun y => ψ ((Slice.one i).put x y)) y ^ 2 ≤ ((∫ (y : Space), 1 * gradSq (fun y => ψ ((Slice.one i).put x y)) y) / 2 + ∫ (y : Space), (US y - VN y) * (fun y => ψ ((Slice.one i).put x y)) y ^ 2) + ∑ a ∈ range 3, (∫ (y : Space), oc a y * (fun y => ψ ((Slice.one i).put x y)) y) * ∫ (y : Space), oc a y * (fun y => ψ ((Slice.one i).put x y)) y
    simp only [one_mul]
    --> ⊢ lev * ∫ (y : Space), ψ ((Slice.one i).put x y) ^ 2 ≤ ((∫ (y : Space), …) / 2 + ∫ (y : Space), (US y - VN y) * ψ ((Slice.one i).put x y) ^ 2) + ∑ x_1 ∈ range 3, (∫ (y : Space), oc x_1 y * ψ ((Slice.one i).put x y)) * ∫ (y : Space), oc x_1 y * ψ ((Slice.one i).put x y)
    refine body F ((Slice.one i).test t x) fun y h=>?_
    --> y : Space;  h : y ∉ region  ⊢ ψ ((Slice.one i).put x y) = 0
    by_contra c; /-> c : ¬ψ ((Slice.one i).put x y) = 0  ⊢ False -/ exact h (by simpa using z _ c i)
  --> A : ∀ (i : Fin 6), lev * ∫ (x : Config 6), ψ x ^ 2 ≤ ((∫ (x : Config 6), 1 * gradSqOf i ψ x) / 2 + ∫ (x : Config 6), (US ((Slice.one i).get x) - VN ((Slice.one i).get x)) * ψ x ^ 2) + ∑ a ∈ range 3, (Slice.one i).rdm ψ (oc a) (oc a)
  have A:=sum_le_sum (s:=univ) fun i _=>A i
  --> A : ∑ i, lev * ∫ (x : Config 6), ψ x ^ 2 ≤ ∑ i, (… + …)
  have B (a) : ∑ i,(Slice.one i).rdm ψ (oc a) (oc a)≤2*((∫ y,oc a y^2)*∫ x,ψ x^2) := by
    have a0:=spinRdm₁_le (up:=3) 0 p r (roc a)
    --> a0 : spinRdm₁ 3 ψ 0 (oc a) (oc a) ≤ (∫ (y : Space), oc a y ^ 2) * ∫ (x : Config 6), ψ x ^ 2
    have a1:=spinRdm₁_le (up:=3) 1 p r (roc a)
    --> a1 : spinRdm₁ 3 ψ 1 (oc a) (oc a) ≤ (∫ (y : Space), oc a y ^ 2) * ∫ (x : Config 6), ψ x ^ 2
    simp [spinRdm₁,sum_filter,Fin.sum_univ_six,spin] at a0 a1 ⊢; /-> a0 : rdm₁ ψ 0 (oc a) (oc a) + rdm₁ ψ 1 (oc a) (oc a) + rdm₁ ψ 2 (oc a) (oc a) ≤ …;  a1 : rdm₁ ψ 3 (oc a) (oc a) + rdm₁ ψ 4 (oc a) (oc a) + rdm₁ ψ 5 (oc a) (oc a) ≤ …  ⊢ rdm₁ ψ 0 (oc a) (oc a) + rdm₁ ψ 1 (oc a) (oc a) + rdm₁ ψ 2 (oc a) (oc a) + rdm₁ ψ 3 (oc a) (oc a) + rdm₁ ψ 4 (oc a) (oc a) + rdm₁ ψ 5 (oc a) (oc a) ≤ … -/ linarith
  have B:=sle (n:=3) fun a _=>B a
  --> B : ∑ i ∈ range 3, ∑ i_1, (Slice.one i_1).rdm ψ (oc i) (oc i) ≤ ∑ i ∈ range 3, 2 * ((∫ (y : Space), oc i y ^ 2) * ∫ (x : Fin 6 → Space), ψ x ^ 2)
  rw [sum_comm,←mul_sum,←sum_mul] at B
  --> B : ∑ y, ∑ x ∈ range 3, (Slice.one y).rdm ψ (oc x) (oc x) ≤ 2 * ((∑ i ∈ range 3, ∫ (y : Space), oc i y ^ 2) * ∫ (x : Fin 6 → Space), ψ x ^ 2)
  have C:=mul_le_mul_of_nonneg_right (noc F.1) (show 0≤∫ x,ψ x^2 by positivity)
  --> C : lows * ∫ (x : Fin 6 → Space), ψ x ^ 2 ≤ (3 * lev - ∑ a ∈ range 3, ∫ (x : Space), oc a x ^ 2) * ∫ (x : Fin 6 → Space), ψ x ^ 2
  have wp:=(regular_molecule 6 3 nuclei).weight
  --> wp : Weight (molecule 6 3 nuclei).potential
  have I (i) : Integrable fun x:Config 6=>(US (x i)-VN (x i))*ψ x^2 := by unfold VN; /-> ⊢ Integrable (fun x => (US (x i) - ∑ a ∈ range 4, nZ a / ‖x i - R a‖) * ψ x ^ 2) volume -/ fun_prop
  have I1:=integrable_finset_sum univ fun i _=>I i
  --> I1 : Integrable (fun a => ∑ i, (US (a i) - VN (a i)) * ψ a ^ 2) volume
  have I2:Integrable fun x=>∑ i,gradSqOf i ψ x/2+enuc*ψ x^2 := by fun_prop
  refine le_trans ?_ (integral_mono_ae (g:=fun x=>kinetic (fun _=>1) ψ x+(molecule 6 3 nuclei).potential x*ψ x^2) (I1.add I2) (by fun_prop) ?_)
  --> ⊢ … ≤ ∫ (x : Fin 6 → Space), ((fun a => ∑ i, (US (a i) - VN (a i)) * ψ a ^ 2) + fun x => ∑ i, gradSqOf i ψ x / 2 + enuc * ψ x ^ 2) x
  · rw [integral_add' I1 I2,integral_finsetSum _ fun i _=>I i,integral_add (by fun_prop) (by fun_prop),integral_finsetSum _ fun i _=>by fun_prop]
    --> ⊢ … ≤ (∑ i, ∫ (a : Config 6), (US (a i) - VN (a i)) * ψ a ^ 2) + ((∑ i, ∫ (a : Config 6), gradSqOf i ψ a / 2) + ∫ (a : Config 6), enuc * ψ a ^ 2)
    simp only [integral_div,integral_const_mul,sum_add_distrib,one_mul,sum_const,card_univ,Fintype.card_fin,nsmul_eq_mul,Nat.cast_ofNat] at A ⊢
    --> A : 6 * (lev * ∫ (x : Config 6), ψ x ^ 2) ≤ (∑ x, (∫ (x_1 : Config 6), gradSqOf x ψ x_1) / 2 + ∑ x, ∫ (x_1 : Config 6), (US ((Slice.one x).get x_1) - VN ((Slice.one x).get x_1)) * ψ x_1 ^ 2) + ∑ x, ∑ a ∈ range 3, (Slice.one x).rdm ψ (oc a) (oc a)
    --> ⊢ … ≤ … + (∑ x, (∫ (a : Config 6), gradSqOf x ψ a) / 2 + enuc * ∫ (a : Config 6), ψ a ^ 2)
    have e (i:Fin 6) (y:Config 6) : (Slice.one i).get y=y i := rfl
    simp only [e] at A
    --> A : … ≤ (… + ∑ x, ∫ (x_1 : Config 6), (US (x_1 x) - VN (x_1 x)) * ψ x_1 ^ 2) + …
    linarith
  --> ⊢ ((fun a => ∑ i, (US (a i) - VN (a i)) * ψ a ^ 2) + fun x => ∑ i, gradSqOf i ψ x / 2 + enuc * ψ x ^ 2) ≤ᵐ[volume] fun x => kinetic (fun x => 1) ψ x + (molecule 6 3 nuclei).potential x * ψ x ^ 2
  filter_upwards [ae_distinct] with x d
  --> x : Fin 6 → Space;  d : ∀ (i j : Fin 6), i ≠ j → x i ≠ x j
  --> ⊢ ((fun a => ∑ i, (US (a i) - VN (a i)) * ψ a ^ 2) + fun x => ∑ i, gradSqOf i ψ x / 2 + enuc * ψ x ^ 2) x ≤ kinetic (fun x => 1) ψ x + (molecule 6 3 nuclei).potential x * ψ x ^ 2
  simp only [Pi.add_apply,kinetic_eq,mul_one,←sum_mul,molecule,coulomb,nsum,nrep,sum_sub_distrib]
  --> ⊢ (∑ x_1, US (x x_1) - ∑ x_1, VN (x x_1)) * ψ x ^ 2 + (∑ i, gradSqOf i ψ x / 2 + enuc * ψ x ^ 2) ≤ ∑ i, gradSqOf i ψ x / 2 + (∑ x_1, ∑ j < x_1, 1 / ‖x x_1 - x j‖ - ∑ x_1, VN (x x_1) + enuc) * ψ x ^ 2
  by_cases c:ψ x=0
  --> c : ψ x = 0
  · simp [c]
  --> c : ¬ψ x = 0
  linarith [mul_le_mul_of_nonneg_right (ons F x (z x c) d) (sq_nonneg (ψ x))]
end W
end
end

-- Module U2
section
noncomputable section
namespace W
open QM Finset Numerics
def sh (r:ℝ) : ℝ := if r≤0.007 then 1 else 0
lemma ish (x:Space) : Integrable (fun y=>sh ‖y-x‖/‖y-x‖) ∧ ∫ y,sh ‖y-x‖/‖y-x‖=2*Real.pi*0.007^2 := by
  have m:Measurable sh := Measurable.ite measurableSet_Iic measurable_const measurable_const
  have I:Integrable (fun y=>sh ‖y-x‖/‖y-x‖) := by
    let b:ContDiffBump x:=⟨0.007,6,by norm_num,by norm_num⟩
    have J (f:Space→ℝ) (h:Test f) : Integrable fun y=>f y/‖y-x‖ := by fun_prop
    refine ((J b ⟨b.contDiff,b.hasCompactSupport⟩).indicator (measurableSet_closedBall (x:=x) (ε:=0.007))).congr (.of_forall fun y=>?_)
    --> y : Space
    --> ⊢ (Metric.closedBall x 7e-3).indicator (fun y => ↑b y / ‖y - x‖) y = (fun y => sh ‖y - x‖ / ‖y - x‖) y
    by_cases h:‖y-x‖≤0.007
    --> h : ‖y - x‖ ≤ 7e-3
    · simp [sh,h,dist_eq_norm,b.one_of_mem_closedBall (mem_closedBall_iff_norm.2 h)]
    --> h : ¬‖y - x‖ ≤ 7e-3
    · simp [sh,h,dist_eq_norm]
  refine ⟨I,?_⟩
  --> ⊢ ∫ (y : Space), sh ‖y - x‖ / ‖y - x‖ = 2 * Real.pi * 7e-3 ^ 2
  rw [newton_shells m x x I,setIntegral_congr_fun measurableSet_Ioi (g:=(Set.Iic (0.007:ℝ)).indicator fun r=>4*Real.pi*r)]
  --> ⊢ ∫ (x : ℝ) in Set.Ioi 0, (Set.Iic 7e-3).indicator (fun r => 4 * Real.pi * r) x ∂volume = 2 * Real.pi * 7e-3 ^ 2
  · rw [setIntegral_indicator measurableSet_Iic,Set.Ioi_inter_Iic,←intervalIntegral.integral_of_le (by norm_num),intervalIntegral.integral_const_mul,integral_id]; /-> ⊢ 4 * Real.pi * ((7e-3 ^ 2 - 0 ^ 2) / 2) = 2 * Real.pi * 7e-3 ^ 2 -/ ring
  --> ⊢ Set.EqOn (fun r => 4 * Real.pi * r ^ 2 * sh r / max r ‖x - x‖) ((Set.Iic 7e-3).indicator fun r => 4 * Real.pi * r) (Set.Ioi 0)
  · intro r (h:0< r)
    --> r : ℝ;  h : 0 < r  ⊢ … r = (Set.Iic 7e-3).indicator (fun r => 4 * Real.pi * r) r
    by_cases c:r≤0.007 <;> simp [sh,c,h.le]; /-> c : r ≤ 7e-3  ⊢ 4 * Real.pi * r ^ 2 / r = 4 * Real.pi * r -/ field_simp
lemma gmaj (F:UN.Facts) {r:ℝ} (r0:0≤ r) (h:r≤10.6) : 1/r≤∑ g∈range 12,gc g*Real.exp (-ga g*r^2)+sh r/r := by
  obtain ⟨-,-,p,H,-⟩:=F
  --> p : ∀ g < 12, 0 ≤ gc g ∧ 0 ≤ ga g
  --> H : ∀ n < 1060001, n < 700 ∨ 100000 / ↑n ≤ ∑ g ∈ range 12, gc g * Real.exp (-ga g * ((↑n + 1) / 100000) ^ 2)
  unfold sh; split_ifs with c
  --> c : r ≤ 7e-3  ⊢ 1 / r ≤ ∑ g ∈ range 12, gc g * Real.exp (-ga g * r ^ 2) + 1 / r
  · exact le_add_of_nonneg_left (sum_nonneg fun g h=>mul_nonneg (p g (mem_range.1 h)).1 (Real.exp_nonneg _))
  --> c : ¬r ≤ 7e-3  ⊢ 1 / r ≤ ∑ g ∈ range 12, gc g * Real.exp (-ga g * r ^ 2) + 0 / r
  have a:=Nat.floor_le (show 0≤100000*r by positivity)
  --> a : ↑⌊100000 * r⌋₊ ≤ 100000 * r
  have b:=Nat.lt_floor_add_one (100000*r)
  --> b : 100000 * r < ↑⌊100000 * r⌋₊ + 1
  have d:700≤⌊100000*r⌋₊ := Nat.le_floor (by push_cast; /-> ⊢ 700 ≤ 100000 * r -/ linarith)
  generalize ⌊100000*r⌋₊=n at *
  --> n : ℕ;  a : ↑n ≤ 100000 * r;  b : 100000 * r < ↑n + 1;  d : 700 ≤ n
  have H:=(H n (by rify; linarith)).resolve_left (by omega)
  --> H : 100000 / ↑n ≤ ∑ g ∈ range 12, gc g * Real.exp (-ga g * ((↑n + 1) / 100000) ^ 2)
  rw [zero_div,add_zero]
  --> ⊢ 1 / r ≤ ∑ g ∈ range 12, gc g * Real.exp (-ga g * r ^ 2)
  refine le_trans ?_ (H.trans (sle fun g h=>mul_le_mul_of_nonneg_left (Real.exp_le_exp.2 (mul_le_mul_of_nonpos_left (pow_le_pow_left₀ r0 (by linarith) 2) (neg_nonpos.2 (p g h).2))) (p g h).1))
  --> ⊢ 1 / r ≤ 100000 / ↑n
  rw [div_le_div_iff₀ (by linarith) (Nat.cast_pos.2 (by omega))]; /-> ⊢ 1 * ↑n ≤ 100000 * r -/ linarith
def cv (a g i j k:ℕ) := S3 un fun p q r=>gk g 0 i p*(gk g 1 j q*(gk g 2 k r*ms a p q r))
def DD (f g:Space→ℝ) := ∫ y,∫ z,f y*g z/‖y-z‖
def JB (a b g:ℕ) := S3 un fun i j k=>cv a g i j k*ms b i j k
lemma stph (F:UN.Facts) {a} (ha:a<3) (c:ℕ→ℕ→T) : Integrable (fun x=>(∑ g∈range 12,gc g*step ut un (c g) x)*(ph a x*ph a x)) ∧ ∫ x,(∑ g∈range 12,gc g*step ut un (c g) x)*(ph a x*ph a x)=∑ g∈range 12,gc g*S3 un fun i j k=>c g i j k*ms a i j k := by
  have g:Grid ut un:=F.1
  have t:=(orbs F).trial a ha
  --> t : Trial (ph a)
  refine ⟨by fun_prop,?_⟩
  --> ⊢ ∫ (x : Space), (∑ g ∈ range 12, gc g * step ut un (c g) x) * (ph a x * ph a x) = ∑ g ∈ range 12, gc g * S3 un fun i j k => c g i j k * ms a i j k
  simp only [sum_mul,mul_assoc]; rw [integral_finsetSum _ fun _ _=>by fun_prop]
  --> ⊢ ∑ i ∈ range 12, ∫ (a_1 : Space), gc i * (step ut un (c i) a_1 * (ph a a_1 * ph a a_1)) = …
  refine seq fun l _=>?_
  --> l : ℕ;  x✝ : l < 12
  --> ⊢ ∫ (a_1 : Space), gc l * (step ut un (c l) a_1 * (ph a a_1 * ph a a_1)) = gc l * S3 un fun i j k => c l i j k * ms a i j k
  rw [integral_const_mul,g.istep (by fun_prop) fun x h=>by simp [ph0 g a h]]
  --> ⊢ (gc l * S3 un fun i j k => c l i j k * ∫ (x : Space) in cell ut i j k, ph a x * ph a x) = …
  congr 1; /-> ⊢ (S3 un fun i j k => c l i j k * ∫ (x : Space) in cell ut i j k, ph a x * ph a x) = S3 un fun i j k => c l i j k * ms a i j k -/ exact S3eq fun i hi j hj k hk=>by rw [ims g hi hj hk]
lemma Jle (F:UN.Facts) (a b) (ha:a<3:=by omega) (hb:b<3:=by omega) : DD (ph b*ph b) (ph a*ph a)≤∑ g∈range 12,gc g*JB a b g+usup a^2*(2*Real.pi*0.007^2) := by
  have g:Grid ut un:=F.1
  have ta:=(orbs F).trial a ha
  --> ta : Trial (ph a)
  have tb:=(orbs F).trial b hb
  --> tb : Trial (ph b)
  obtain ⟨I,E⟩:=stph F hb (cv a)
  --> I : Integrable (fun x => (∑ g ∈ range 12, gc g * step ut un (cv a g) x) * (ph b x * ph b x)) volume
  --> E : ∫ (x : Space), (∑ g ∈ range 12, gc g * step ut un (cv a g) x) * (ph b x * ph b x) = ∑ g ∈ range 12, gc g * S3 un fun i j k => cv a g i j k * ms b i j k
  have I2:Integrable fun x=>usup a^2*(2*Real.pi*0.007^2)*(ph b x*ph b x) := by fun_prop
  refine (integral_mono_of_nonneg (.of_forall fun x=>integral_nonneg fun y=>div_nonneg (mul_nonneg (mul_self_nonneg _) (mul_self_nonneg _)) (norm_nonneg _)) (I.add I2) (.of_forall fun x=>?_)).trans (le_of_eq ?_)
  swap
  --> ⊢ ∫ (a_1 : Space), ((fun x => (∑ g ∈ range 12, gc g * step ut un (cv a g) x) * (ph b x * ph b x)) + fun x => … * (ph b x * ph b x)) a_1 = ∑ g ∈ range 12, gc g * JB a b g + usup a ^ 2 * (2 * Real.pi * 7e-3 ^ 2)
  · rw [integral_add' I I2,E,integral_const_mul,(orbs F).overlap b hb b hb]; /-> ⊢ ((∑ g ∈ range 12, gc g * S3 un fun i j k => cv a g i j k * ms b i j k) + … * if b = b then 1 else 0) = … -/ simp [JB]
  --> x : Space
  --> ⊢ (fun x => ∫ (x_1 : Space), (ph b * ph b) x * (ph a * ph a) x_1 / ‖x - x_1‖ ∂volume) x ≤ ((fun x => (∑ g ∈ range 12, gc g * step ut un (cv a g) x) * (ph b x * ph b x)) + fun x => … * (ph b x * ph b x)) x
  by_cases h:x∈region
  swap
  --> h : x ∉ region
  · simp [ph0 g b h]
  --> h : x ∈ region
  obtain ⟨i,hi,j,hj,k,hk,hx⟩:=g.ex h
  --> i : ℕ;  hi : i < un 0;  j : ℕ;  hj : j < un 1;  k : ℕ;  hk : k < un 2;  hx : x ∈ cell ut i j k
  simp only [Pi.add_apply,Pi.mul_apply,g.val hi hj hk hx,mul_div_assoc (ph b x*ph b x),integral_const_mul]
  --> ⊢ ph b x * ph b x * ∫ (a_1 : Space), ph a a_1 * ph a a_1 / ‖x - a_1‖ ∂volume ≤ (∑ x ∈ range 12, gc x * cv a x i j k) * (ph b x * ph b x) + …
  rw [←add_mul,mul_comm]; refine mul_le_mul_of_nonneg_right ?_ (mul_self_nonneg _)
  --> ⊢ … ≤ ∑ x ∈ range 12, gc x * cv a x i j k + …
  obtain ⟨I,E⟩:=stph F ha fun g p q r=>gk g 0 i p*gk g 1 j q*gk g 2 k r
  --> I : Integrable (fun x => (∑ g ∈ range 12, gc g * step ut un (fun p q r => gk g 0 i p * gk g 1 j q * gk g 2 k r) x) * (ph a x * ph a x)) volume
  --> E : ∫ (x : Space), (∑ g ∈ range 12, gc g * step ut un (fun p q r => gk g 0 i p * gk g 1 j q * gk g 2 k r) x) * (ph a x * ph a x) = ∑ g ∈ range 12, gc g * S3 un fun i_1 j_1 k_1 => gk g 0 i i_1 * gk g 1 j j_1 * gk g 2 k k_1 * ms a i_1 j_1 k_1
  have I2:=(ish x).1.const_mul (usup a^2)
  --> I2 : Integrable (fun x_1 => usup a ^ 2 * (sh ‖x_1 - x‖ / ‖x_1 - x‖)) volume
  refine (integral_mono_of_nonneg (.of_forall fun y=>div_nonneg (mul_self_nonneg _) (norm_nonneg _)) (I.add I2) (.of_forall fun y=>?_)).trans (le_of_eq ?_)
  swap
  --> ⊢ ∫ (a_1 : Space), ((fun x => (∑ g ∈ range 12, gc g * step ut un (fun p q r => gk g 0 i p * gk g 1 j q * gk g 2 k r) x) * (ph a x * ph a x)) + fun x_1 => usup a ^ 2 * (sh ‖x_1 - x‖ / ‖x_1 - x‖)) a_1 = …
  · rw [integral_add' I I2,E,integral_const_mul,(ish x).2]; /-> ⊢ (∑ g ∈ range 12, gc g * S3 un fun i_1 j_1 k_1 => gk g 0 i i_1 * gk g 1 j j_1 * gk g 2 k k_1 * ms a i_1 j_1 k_1) + … = ∑ x ∈ range 12, gc x * cv a x i j k + usup a ^ 2 * (2 * Real.pi * 7e-3 ^ 2) -/ simp only [cv,mul_assoc]
  --> y : Space
  --> ⊢ (fun y => ph a y * ph a y / ‖x - y‖) y ≤ ((fun x => (∑ g ∈ range 12, gc g * step ut un (fun p q r => gk g 0 i p * gk g 1 j q * gk g 2 k r) x) * (ph a x * ph a x)) + fun x_1 => usup a ^ 2 * (sh ‖x_1 - x‖ / ‖x_1 - x‖)) y
  have s0:0≤ sh ‖y-x‖/‖y-x‖ := by unfold sh; /-> ⊢ 0 ≤ (if ‖y - x‖ ≤ 7e-3 then 1 else 0) / ‖y - x‖ -/ positivity
  by_cases h':y∈region
  swap
  --> h' : y ∉ region
  · simp [ph0 g a h']; /-> ⊢ 0 ≤ usup a ^ 2 * (sh ‖y - x‖ / ‖y - x‖) -/ positivity
  --> h' : y ∈ region
  obtain ⟨p,hp,q,hq,r,hr,hy⟩:=g.ex h'
  --> p : ℕ;  hp : p < un 0;  q : ℕ;  hq : q < un 1;  r : ℕ;  hr : r < un 2;  hy : y ∈ cell ut p q r
  simp only [Pi.add_apply,g.val hp hq hr hy]
  --> ⊢ ph a y * ph a y / ‖x - y‖ ≤ (∑ x ∈ range 12, gc x * (gk x 0 i p * gk x 1 j q * gk x 2 k r)) * (ph a y * ph a y) + usup a ^ 2 * (sh ‖y - x‖ / ‖y - x‖)
  have A:=gmaj F (norm_nonneg (y-x)) (by linarith [norm_sub_le y x,rnorm h,rnorm h'])
  --> A : 1 / ‖y - x‖ ≤ ∑ g ∈ range 12, gc g * Real.exp (-ga g * ‖y - x‖ ^ 2) + sh ‖y - x‖ / ‖y - x‖
  have B:∑ g∈range 12,gc g*Real.exp (-ga g*‖y-x‖^2)≤∑ g∈range 12,gc g*(gk g 0 i p*gk g 1 j q*gk g 2 k r) := sle fun l hl=>by
    --> l : ℕ;  hl : l < 12
    --> ⊢ gc l * Real.exp (-ga l * ‖y - x‖ ^ 2) ≤ gc l * (gk l 0 i p * gk l 1 j q * gk l 2 k r)
    obtain ⟨c,d⟩:=F.2.2.1 l hl
    --> c : 0 ≤ gc l;  d : 0 ≤ ga l
    simp only [gk,←Real.exp_add,←mul_add]
    --> ⊢ … ≤ gc l * Real.exp (-ga l * (max 0 (max (ut 0 i - ut 0 (p + 1)) (-(ut 0 (i + 1) - ut 0 p))) ^ 2 + max 0 (max (ut 1 j - ut 1 (q + 1)) (-(ut 1 (j + 1) - ut 1 q))) ^ 2 + max 0 (max (ut 2 k - ut 2 (r + 1)) (-(ut 2 (k + 1) - ut 2 r))) ^ 2))
    refine mul_le_mul_of_nonneg_left (Real.exp_le_exp.2 (mul_le_mul_of_nonpos_left ?_ (neg_nonpos.2 d))) c
    --> ⊢ … + … ≤ ‖y - x‖ ^ 2
    obtain ⟨⟨_,_⟩,⟨_,_⟩,_,_⟩:=mem_cell.1 hx
    --> left✝² : ut 0 i ≤ x.ofLp 0;  right✝² : x.ofLp 0 < ut 0 (i + 1);  left✝¹ : ut 1 j ≤ x.ofLp 1
    --> right✝¹ : x.ofLp 1 < ut 1 (j + 1);  left✝ : ut 2 k ≤ x.ofLp 2;  right✝ : x.ofLp 2 < ut 2 (k + 1)
    obtain ⟨⟨_,_⟩,⟨_,_⟩,_,_⟩:=mem_cell.1 hy
    --> left✝² : ut 0 p ≤ y.ofLp 0;  right✝² : y.ofLp 0 < ut 0 (p + 1);  left✝¹ : ut 1 q ≤ y.ofLp 1
    --> right✝¹ : y.ofLp 1 < ut 1 (q + 1);  left✝ : ut 2 r ≤ y.ofLp 2;  right✝ : y.ofLp 2 < ut 2 (r + 1)
    rw [norm_sub_rev,nsq]; /-> ⊢ … ≤ (x.ofLp 0 - y.ofLp 0) ^ 2 + (x.ofLp 1 - y.ofLp 1) ^ 2 + (x.ofLp 2 - y.ofLp 2) ^ 2 -/ refine add_le_add (add_le_add ?_ ?_) ?_ <;> apply near_le <;> linarith
  rw [norm_sub_rev x y]
  --> ⊢ ph a y * ph a y / ‖y - x‖ ≤ …
  linear_combination mul_le_mul_of_nonneg_right (add_le_add A B) (mul_self_nonneg (ph a y))+mul_le_mul_of_nonneg_right (phsup F ha y) s0
lemma JJe (a g) : JJ a g=JB a a g+4*∑ b∈range a,JB a b g := by
  have : JJ a g=S3 un fun i j k=>cv a g i j k*(ms a i j k+4*∑ b∈range a,ms b i j k) := by
    rw [S3,sum_comm]; refine seq fun j _=>?_
    --> j : ℕ;  x✝ : j < un 1
    --> ⊢ ∑ k ∈ range (un 2), ∑ i ∈ range (un 0), (∑ l ∈ range (un 0), gk g 0 i l * (fun i k j => ∑ l ∈ range (un 1), gk g 1 j l * (fun i j k => ∑ l ∈ range (un 2), gk g 2 k l * ms a i j l) i l k) l k j) * … = ∑ x ∈ range (un 0), ∑ k ∈ range (un 2), cv a g x j k * (ms a x j k + 4 * ∑ b ∈ range a, ms b x j k)
    rw [sum_comm (s:=range (un 0))]; /-> ⊢ … = ∑ y ∈ range (un 2), ∑ x ∈ range (un 0), cv a g x j y * (ms a x j y + 4 * ∑ b ∈ range a, ms b x j y) -/ simp only [cv,S3,←mul_sum]
  rw [this]; /-> ⊢ (S3 un fun i j k => cv a g i j k * (ms a i j k + 4 * ∑ b ∈ range a, ms b i j k)) = … -/ simp only [JB,S3,mul_add,sum_add_distrib,mul_sum,sum_comm (s:=range a),mul_left_comm _ (4:ℝ)]
lemma upper (F:UN.Facts) : Regular ((molecule 6 3 nuclei).confine region) ∧ quantity≤ ups+enuc := by
  have o:=orbs F
  --> o : Orbitals 3 ph
  obtain ⟨t,p,n⟩:=occupy_spec (N:=6) o o rfl
  --> t : Trial (occupy 6 3 ph ph);  p : Pauli 3 (occupy 6 3 ph ph)
  --> n : ∫ (x : Config 6), occupy 6 3 ph ph x ^ 2 = 1
  have ad:=admits_confined (region:=region) t p fun x h i=>by
    --> x : Config 6;  h : occupy 6 3 ph ph x ≠ 0;  i : Fin 6  ⊢ x i ∈ region
    by_contra c; apply h
    --> c : x i ∉ region  ⊢ occupy 6 3 ph ph x = 0
    unfold occupy slater
    --> ⊢ (Matrix.of fun i k => sameSpin 3 i k * (fun i => if ↑i < 3 then ph ↑i else ph (↑i - 3)) k (x i)).det / √(Slater.count 6 3) = 0
    rw [Matrix.det_eq_zero_of_row_eq_zero i,zero_div]
    --> ⊢ ∀ (j : Fin 6), Matrix.of (fun i k => …) i j = 0
    intro j; simp only [Matrix.of_apply]; /-> j : Fin 6  ⊢ sameSpin 3 i j * (if ↑j < 3 then ph ↑j else ph (↑j - 3)) (x i) = 0 -/ split_ifs <;> simp [ph0 F.1 _ c]
  --> ad : Admits (fun φ => Pauli 3 φ ∧ ∀ (x : Config 6), φ x ≠ 0 → ∀ (i : Fin 6), x i ∈ region) (occupy 6 3 ph ph)
  have r:Regular ((molecule 6 3 nuclei).confine region) := (regular_molecule 6 3 nuclei).restrict ad (by rw [n]; norm_num) fun t f g _ _ a b x h=>by
    --> t : ℝ;  f g : Config 6 → ℝ;  x✝¹ : Test f;  x✝ : Test g
    --> a : ∀ (x : Fin 6 → Space), f x ≠ 0 → ∀ (i : Fin 6), x i ∈ region
    --> b : ∀ (x : Fin 6 → Space), g x ≠ 0 → ∀ (i : Fin 6), x i ∈ region;  x : Fin 6 → Space
    --> h : (fun x => t * f x + g x) x ≠ 0  ⊢ ∀ (i : Fin 6), x i ∈ region
    by_cases c:f x=0
    --> c : f x = 0
    · exact b x (by simpa [c] using h)
    --> c : ¬f x = 0
    · exact a x c
  refine ⟨r,r.groundEnergy_le ad (by rw [n]; norm_num) ?_⟩
  --> ⊢ ….energy (occupy 6 3 ph ph) ≤ (ups + enuc) * ∫ (x : Config 6), occupy 6 3 ph ph x ^ 2
  have el:Elements (form (molecule 6 3 nuclei)) enuc (form₁ fun y=>-VN y) DD := by
    have := elements_molecule 6 3 nuclei
    --> this : Elements (form (molecule 6 3 nuclei)) (nuclearRepulsion nuclei) (form₁ fun y => -(List.map (fun n => n.1 / ‖y - n.2‖) nuclei).sum) fun ρ σ => ∫ (y : Space) (z : Space), ρ y * σ z / ‖y - z‖
    simp only [nsum,nrep] at this; /-> this : Elements (form (molecule 6 3 nuclei)) enuc (form₁ fun y => -VN y) … -/ exact this
  change (molecule 6 3 nuclei).energy _≤_
  --> ⊢ (molecule 6 3 nuclei).energy (occupy 6 3 ph ph) ≤ (ups + enuc) * ∫ (x : Config 6), occupy 6 3 ph ph x ^ 2
  rw [n,←form_self,el.single o o rfl]
  have I (a b c d) (ha:a<3) (hb:b<3) (hc:c<3) (hd:d<3) := Electrostatics.integrable ((o.trial a ha).mul_tempered (o.trial b hb).tempered).rapid ((o.trial c hc).mul_tempered (o.trial d hd).tempered).rapid
  --> I : ∀ (a b c d : ℕ), a < 3 → b < 3 → c < 3 → d < 3 → Integrable (fun p => ph a p.1 * ph b p.1 * (ph c p.2 * ph d p.2) / ‖p.1 - p.2‖) volume
  --> ⊢ (long)
  have K (a b) (ha:a<3) (hb:b<3) : 0≤DD (ph a*ph b) (ph b*ph a) ∧ 0≤DD (ph b*ph a) (ph a*ph b) ∧ DD (ph a*ph a) (ph b*ph b)=DD (ph b*ph b) (ph a*ph a) := by
    rw [mul_comm (ph b) (ph a)]
    --> ⊢ 0 ≤ DD (ph a * ph b) (ph a * ph b) ∧ 0 ≤ DD (ph a * ph b) (ph a * ph b) ∧ …
    have := coulomb_self_nonneg ((o.trial a ha).mul_tempered (o.trial b hb).tempered).integrable (I a b a b ha hb ha hb)
    --> this : 0 ≤ ∫ (x : Space) (y : Space), ph a x * ph b x * (ph a y * ph b y) / ‖x - y‖
    refine ⟨this,this,(integral_integral_swap (f:=fun y z=>(ph a*ph a) y*(ph b*ph b) z/‖y-z‖) (I a a b b ha ha hb hb)).trans ?_⟩
    --> ⊢ ∫ (y : Space) (x : Space), (ph a * ph a) x * (ph b * ph b) y / ‖x - y‖ = DD (ph b * ph b) (ph a * ph a)
    unfold DD; congr 1; ext y; congr 1; ext z; /-> y z : Space  ⊢ (ph a * ph a) z * (ph b * ph b) y / ‖z - y‖ = (ph b * ph b) y * (ph a * ph a) z / ‖y - z‖ -/ rw [mul_comm,norm_sub_rev]
  obtain ⟨_,_,_⟩:=K 0 1 (by omega) (by omega)
  --> left✝¹ : 0 ≤ DD (ph 0 * ph 1) (ph 1 * ph 0);  left✝ : 0 ≤ DD (ph 1 * ph 0) (ph 0 * ph 1)
  --> right✝ : DD (ph 0 * ph 0) (ph 1 * ph 1) = DD (ph 1 * ph 1) (ph 0 * ph 0)  ⊢ (long)
  obtain ⟨_,_,_⟩:=K 0 2 (by omega) (by omega)
  --> left✝¹ : 0 ≤ DD (ph 0 * ph 2) (ph 2 * ph 0);  left✝ : 0 ≤ DD (ph 2 * ph 0) (ph 0 * ph 2)
  --> right✝ : DD (ph 0 * ph 0) (ph 2 * ph 2) = DD (ph 2 * ph 2) (ph 0 * ph 0)  ⊢ (long)
  obtain ⟨_,_,_⟩:=K 1 2 (by omega) (by omega)
  --> left✝¹ : 0 ≤ DD (ph 1 * ph 2) (ph 2 * ph 1);  left✝ : 0 ≤ DD (ph 2 * ph 1) (ph 1 * ph 2)
  --> right✝ : DD (ph 1 * ph 1) (ph 2 * ph 2) = DD (ph 2 * ph 2) (ph 1 * ph 1)  ⊢ (long)
  have e:=sle fun a ha=>oneup F.1 a (o.trial a ha)
  --> e : ∑ i ∈ range 3, form₁ (fun y => -VN y) (ph i) (ph i) ≤ ∑ i ∈ range 3, e1 i  ⊢ (long)
  have s (f:ℕ→ℝ) : ∑ i∈range 3,f i=f 0+f 1+f 2 ∧ ∑ i∈range 2,f i=f 0+f 1 := by simp [sum_range_succ]
  simp only [ups,s,JJe,sum_range_one,sum_range_zero,mul_zero,add_zero,mul_add,sum_add_distrib,mul_left_comm (gc _) (4:ℝ),←mul_sum] at e ⊢
  --> e : form₁ (fun y => -VN y) (ph 0) (ph 0) + form₁ (fun y => -VN y) (ph 1) (ph 1) + form₁ (fun y => -VN y) (ph 2) (ph 2) ≤ e1 0 + e1 1 + e1 2
  --> ⊢ (long)
  push_cast
  linarith [Jle F 0 0,Jle F 1 0,Jle F 1 1,Jle F 2 0,Jle F 2 1,Jle F 2 2]
end W
end
end

-- Module Main
def Main.Facts : Prop :=
  ((-(38.3126 : ℝ)) ≤ (((2 : ℝ) * Numerics.«lows») + Numerics.«enuc»)) ∧
  ((Numerics.«ups» + Numerics.«enuc») < (-(27.7402 : ℝ))) ∧
  True
theorem Facts.LN (h : _root_.Facts) : LN.Facts := …  -- left out, as it's much like another proof
theorem Facts.UN (h : _root_.Facts) : UN.Facts :=
  ⟨h.2.2.2.2.2.2.2.2.2.2.1, h.2.2.2.2.2.2.2.2.2.2.2.1, h.2.2.2.2.2.2.2.2.2.2.2.2.1, h.2.2.2.2.2.2.2.2.2.2.2.2.2.1, h.2.2.2.2.2.2.2.2.2.2.2.2.2.2.1, trivial⟩
theorem Facts.Main (h : _root_.Facts) : Main.Facts :=
  ⟨h.2.2.2.2.2.2.2.2.2.2.2.2.2.2.2.1, h.2.2.2.2.2.2.2.2.2.2.2.2.2.2.2.2.1, trivial⟩
section
theorem main : Facts → Claim (-38.3126) ∧ ¬Claim (-27.7402) := by
  intro h
  --> h : Facts
  obtain ⟨r,u⟩:=W.upper h.UN
  --> r : QM.Regular ((molecule 6 3 nuclei).confine region);  u : quantity ≤ Numerics.ups + Numerics.enuc
  have l : _ ≤ quantity := r.le_groundEnergy_iff.2 (W.lower h.LN)
  --> l : 2 * Numerics.lows + Numerics.enuc ≤ quantity
  obtain ⟨a,b⟩:=h.Main
  --> a : -38.3126 ≤ 2 * Numerics.lows + Numerics.enuc;  b : Numerics.ups + Numerics.enuc < -27.7402 ∧ True
  unfold Claim
  --> ⊢ -38.3126 ≤ quantity ∧ ¬-27.7402 ≤ quantity
  exact ⟨by linarith,by intro c; /-> c : -27.7402 ≤ quantity  ⊢ False -/ linarith⟩
end
```
